# NH⁵⁺: excitation energy: bounds proved in Lean

## Problem

I want rigorous lower and upper bounds on an excitation energy, in hartree, of NH⁵⁺ with its nuclei 1.4 bohr apart. It is the lowest energy among states with the symmetry ²Σ⁻ (total spin 1/2, orbital angular momentum 0 about the axis, odd under reflection in a plane that contains the axis), minus the lowest among states with the symmetry ²Σ⁺ (total spin 1/2, orbital angular momentum 0 about the axis, even under reflection in a plane that contains the axis). The Hamiltonian is the nonrelativistic Coulomb one, with fixed point nuclei, and the energy includes their repulsion. The Lean file below gives their positions in bohr.

## Result

The exact value is between 16.12609 and 16.2311901. The bounds differ by 0.65% of the upper one.

## The claim in Lean 4

```lean
import Mathlib

open MeasureTheory

abbrev Space := EuclideanSpace ℝ (Fin 3)

/-- `N` quantum particles: their masses, their potential energy, and a condition on their wave function. -/
structure Particles (N : ℕ) where
  mass : Fin N → ℝ
  potential : (Fin N → Space) → ℝ
  Allowed : ((Fin N → Space) → ℝ) → Prop

def Particles.IsState {N : ℕ} (S : Particles N) (ψ : (Fin N → Space) → ℝ) : Prop :=
  ContDiff ℝ (⊤ : ℕ∞) ψ ∧ HasCompactSupport ψ ∧ S.Allowed ψ ∧ ∫ x, ψ x ^ 2 = 1

noncomputable def kinetic {N : ℕ} (mass : Fin N → ℝ) (ψ : (Fin N → Space) → ℝ)
    (x : Fin N → Space) : ℝ :=
  ∑ i, ∑ k, fderiv ℝ ψ x (Pi.single i (EuclideanSpace.single k 1)) ^ 2 / (2 * mass i)

noncomputable def Particles.energy {N : ℕ} (S : Particles N) (ψ : (Fin N → Space) → ℝ) : ℝ :=
  ∫ x, (kinetic S.mass ψ x + S.potential x * ψ x ^ 2)

noncomputable def Particles.groundEnergy {N : ℕ} (S : Particles N) : ℝ :=
  sInf (S.energy '' {ψ | S.IsState ψ})

/-- The Pauli principle for electrons, of which the first `up` have spin up and the rest spin down. -/
def Pauli {N : ℕ} (up : ℕ) (ψ : (Fin N → Space) → ℝ) : Prop :=
  ∀ i j : Fin N, i ≠ j → (i.val < up ↔ j.val < up) → ∀ x, ψ (x ∘ Equiv.swap i j) = -ψ x

/-- The Coulomb energy of electrons at `x`, among nuclei given as (charge, position). -/
noncomputable def coulomb {N : ℕ} (nuclei : List (ℝ × Space)) (x : Fin N → Space) : ℝ :=
  ∑ i, ((∑ j ∈ Finset.Iio i, 1 / ‖x i - x j‖) - (nuclei.map fun n => n.1 / ‖x i - n.2‖).sum)

/-- The Coulomb repulsion of the nuclei, with each pair counted once. -/
noncomputable def nuclearRepulsion : List (ℝ × Space) → ℝ
  | [] => 0
  | n :: rest => (rest.map fun m => n.1 * m.1 / ‖n.2 - m.2‖).sum + nuclearRepulsion rest

/-- `N` electrons, `up` of them with spin up, among fixed nuclei. -/
noncomputable def molecule (N up : ℕ) (nuclei : List (ℝ × Space)) : Particles N where
  mass _ := 1
  potential x := coulomb nuclei x + nuclearRepulsion nuclei
  Allowed := Pauli up

/-- The same particles, with a further condition on their wave function. -/
def Particles.restrict {N : ℕ} (S : Particles N) (P : ((Fin N → Space) → ℝ) → Prop) : Particles N :=
  { S with Allowed := fun ψ => S.Allowed ψ ∧ P ψ }

/-- The same particles, with `V` added to their potential energy. -/
def Particles.perturb {N : ℕ} (S : Particles N) (V : (Fin N → Space) → ℝ) : Particles N :=
  { S with potential := fun x => S.potential x + V x }

/-- The energy levels, by the min-max principle. They are counted from 0, with multiplicity. -/
noncomputable def Particles.level {N : ℕ} (S : Particles N) (k : ℕ) : ℝ :=
  sInf {E | ∃ ψ : Fin (k + 1) → (Fin N → Space) → ℝ, ∀ c : Fin (k + 1) → ℝ, ∑ a, c a ^ 2 = 1 →
    S.IsState (∑ a, c a • ψ a) ∧ S.energy (∑ a, c a • ψ a) ≤ E}

noncomputable def mean {N : ℕ} (f ψ : (Fin N → Space) → ℝ) : ℝ :=
  ∫ x, f x * ψ x ^ 2

/-- The value of `A` in the ground state, or its least value if there are several: the lower limit of
`A ψ` as the energy of `ψ` tends to the lowest. -/
noncomputable def Particles.groundValue {N : ℕ} (S : Particles N) (A : ((Fin N → Space) → ℝ) → ℝ) : ℝ :=
  sSup {a | ∃ ε > 0, ∀ ψ, S.IsState ψ → S.energy ψ ≤ S.groundEnergy + ε → a ≤ A ψ}

/-- Fock's condition that the spin can't be raised. With `Pauli up`, it makes the total spin exactly `up - N / 2`. -/
def PureSpin {N : ℕ} (up : ℕ) (ψ : (Fin N → Space) → ℝ) : Prop :=
  ∀ j : Fin N, up ≤ j.val → ∀ x, ψ x = ∑ i : Fin N with i.val < up, ψ (x ∘ Equiv.swap i j)

/-- Applying `g` to all the positions at once multiplies `ψ` by `s`. -/
def HasSign {N : ℕ} (g : Space → Space) (s : ℝ) (ψ : (Fin N → Space) → ℝ) : Prop :=
  ∀ x, ψ (g ∘ x) = s * ψ x

noncomputable def rotateAboutZ (θ : ℝ) (r : Space) : Space :=
  !₂[Real.cos θ * r 0 - Real.sin θ * r 1, Real.sin θ * r 0 + Real.cos θ * r 1, r 2]

/-- `ψ` combines only the total orbital angular momenta `m` and `-m` about the z axis. -/
def HasAxialMomentum {N : ℕ} (m : ℕ) (ψ : (Fin N → Space) → ℝ) : Prop :=
  ∀ θ x, ψ (rotateAboutZ θ ∘ x) + ψ (rotateAboutZ (-θ) ∘ x) = 2 * Real.cos (m * θ) * ψ x

noncomputable def nuclei : List (ℝ × Space) :=
  [(7, !₂[0, 0, -0.175]), (1, !₂[0, 0, 1.225])]

noncomputable def reference : Particles 3 :=
  (molecule 3 2 nuclei).restrict fun ψ =>
    PureSpin 2 ψ ∧
    HasAxialMomentum 0 ψ ∧
    HasSign (fun r => !₂[r 0, -r 1, r 2]) 1 ψ

noncomputable def states : Particles 3 :=
  (molecule 3 2 nuclei).restrict fun ψ =>
    PureSpin 2 ψ ∧
    HasAxialMomentum 0 ψ ∧
    HasSign (fun r => !₂[r 0, -r 1, r 2]) (-1) ψ

noncomputable def quantity : ℝ :=
  states.groundEnergy - reference.groundEnergy

def Claim (bound : ℝ) : Prop :=
  bound ≤ quantity
```

## Numerical facts

These assertions were checked in ball arithmetic. The proof assumes them, as the proposition `Facts` about exact real numbers, with their definitions in the namespace `Numerics`. A body of `...` stands for an array in the certificate.

```python
def lo(i:Nat,j:Nat)->Real: ...
def ph(i:Nat,j:Nat)->Real: ...
def d(i:Nat)->Real: ...
def pa(i:Nat)->Nat: ...
def pb(i:Nat)->Nat: ...
def pI(i:Nat,j:Nat)->Nat: ...
def py(i:Nat)->Nat: ...
def ps(i:Nat)->Nat: ...
def sy(i:Nat)->Real: ...
def ss(i:Nat)->Real: ...
def sw(i:Nat)->Nat: ...
def axl(i:Nat)->Nat: ...
def NB0()->Nat: ...
NB=NB0()
def mA0()->Nat: ...
mA=mA0()
def lsA(i:Nat,j:Nat)->Nat: ...
def YA(i:Nat,j:Nat,k:Nat,l:Nat)->Real: ...
def mqA0()->Nat: ...
mqA=mqA0()
def lqA(i:Nat,j:Nat)->Nat: ...
def YqA(i:Nat,j:Nat)->Real: ...
def ucA(i:Nat,j:Nat,k:Nat,l:Nat)->Real: ...
def ua(i:Nat)->Real: ...
def uz(i:Nat)->Real: ...
def ng0()->Nat: ...
ng=ng0()
def mB0()->Nat: ...
mB=mB0()
def lsB(i:Nat,j:Nat)->Nat: ...
def YB(i:Nat,j:Nat,k:Nat,l:Nat)->Real: ...
def mqB0()->Nat: ...
mqB=mqB0()
def lqB(i:Nat,j:Nat)->Nat: ...
def YqB(i:Nat,j:Nat)->Real: ...
def ucB(i:Nat,j:Nat,k:Nat,l:Nat)->Real: ...
def bb(i:Nat,j:Nat)->Real: ...
def XX(i:Nat,j:Nat,k:Nat)->Real: ...
def no0()->Nat: ...
no=no0()
def NL0()->Nat: ...
NL=NL0()
def KG0()->Nat: ...
KG=KG0()
def LG(i:Nat,j:Nat,k:Nat)->Real: ...
def gi(i:Nat)->Nat: ...
def cls(i:Nat)->Nat: ...
def ca(i:Nat)->Nat: ...
def cb(i:Nat)->Nat: ...
def NC0()->Nat: ...
NC=NC0()
def eg(i:Nat)->Real: ...
assert all(0<lo(i,0) for i in range(NB)) and NL<=NB
def pp(i:Nat,j:Nat)->Real:
    return lo(i,0)+lo(j,0)
def pm(i:Nat,j:Nat)->Real:
    return lo(i,0)*lo(j,0)/pp(i,j)
def px(i:Nat,j:Nat)->Real:
    return pm(i,j)*((lo(i,1)-lo(j,1))**2+(lo(i,2)-lo(j,2))**2+(lo(i,3)-lo(j,3))**2)
@table(NB,NB,4)
def pc(i:Nat,j:Nat,k:Nat)->Real:
    return (lo(i,0)*lo(i,k)+lo(j,0)*lo(j,k))/pp(i,j)
@table(NB,NB)
def mS(i:Nat,j:Nat)->Real:
    return exp(-px(i,j))*sqrt(pi/pp(i,j))**3
@table(NB,NB)
def mT(i:Nat,j:Nat)->Real:
    return mS(i,j)*pm(i,j)*(6-4*px(i,j))
@table(NB,NB)
def mU(i:Nat,j:Nat)->Real:
    return mS(i,j)*pm(i,j)**2*(60-80*px(i,j)+16*px(i,j)**2)
def pD(i:Nat,j:Nat,z:Real)->Real:
    return pc(i,j,1)**2+pc(i,j,2)**2+(z-pc(i,j,3))**2
def fV(p:Real,r:Real)->Real:
    return 2*sqrt(p)/sqrt(pi)*boys(0,p*r)
def fR(p:Real,r:Real)->Real:
    return 2*sqrt(p)/sqrt(pi)*((r+1/(2*p))*boys(0,p*r)+exp(-(p*r))/(2*p))
@table(NB,NB)
def mV1(i:Nat,j:Nat)->Real:
    return mS(i,j)*fV(pp(i,j),pD(i,j,-0.175))
@table(NB,NB)
def mV2(i:Nat,j:Nat)->Real:
    return mS(i,j)*fV(pp(i,j),pD(i,j,1.225))
@table(NB,NB)
def mR1(i:Nat,j:Nat)->Real:
    return mS(i,j)*fR(pp(i,j),pD(i,j,-0.175))
@table(NB,NB)
def mR2(i:Nat,j:Nat)->Real:
    return mS(i,j)*fR(pp(i,j),pD(i,j,1.225))
def phx(i:Nat,a:Nat)->Real:
    return ph(i,a) if i<NL and a<no else 0
@table(NB,no+15)
def al(i:Nat,b:Nat)->Real:
    return 2.4576*XX(0,i,b)+0.845*XX(1,i,b)-XX(2,i,b)-XX(3,i,b)-sum(phx(i,a)*bb(a,b) for a in range(no))
@table(NB,no+15)
def be(i:Nat,b:Nat)->Real:
    return 0.375*XX(0,i,b)+0.125*XX(1,i,b)
@table(NB,no+15)
def cT1r(i:Nat,b:Nat)->Real:
    return sum(mT(i,j)*XX(0,j,b) for j in range(NB))
@table(no+15,no+15)
def cT1(a:Nat,b:Nat)->Real:
    return sum(XX(0,i,a)*cT1r(i,b) for i in range(NB))
@table(NB,no+15)
def cS1r(i:Nat,b:Nat)->Real:
    return sum(mS(i,j)*XX(0,j,b) for j in range(NB))
@table(no+15,no+15)
def cS1(a:Nat,b:Nat)->Real:
    return sum(XX(0,i,a)*cS1r(i,b) for i in range(NB))
@table(NB,no+15)
def cV1r(i:Nat,b:Nat)->Real:
    return sum(mV1(i,j)*XX(0,j,b) for j in range(NB))
@table(no+15,no+15)
def cV1(a:Nat,b:Nat)->Real:
    return sum(XX(0,i,a)*cV1r(i,b) for i in range(NB))
@table(NB,no+15)
def cR1r(i:Nat,b:Nat)->Real:
    return sum(mR1(i,j)*XX(2,j,b) for j in range(NB))
@table(no+15,no+15)
def cR1(a:Nat,b:Nat)->Real:
    return sum(XX(2,i,a)*cR1r(i,b) for i in range(NB))
@table(NB,no+15)
def cX1r(i:Nat,b:Nat)->Real:
    return sum(mS(i,j)*XX(0,j,b) for j in range(NB))
@table(no+15,no+15)
def cX1(a:Nat,b:Nat)->Real:
    return sum(XX(2,i,a)*cX1r(i,b) for i in range(NB))
@table(NB,no+15)
def cT2r(i:Nat,b:Nat)->Real:
    return sum(mT(i,j)*XX(1,j,b) for j in range(NB))
@table(no+15,no+15)
def cT2(a:Nat,b:Nat)->Real:
    return sum(XX(1,i,a)*cT2r(i,b) for i in range(NB))
@table(NB,no+15)
def cS2r(i:Nat,b:Nat)->Real:
    return sum(mS(i,j)*XX(1,j,b) for j in range(NB))
@table(no+15,no+15)
def cS2(a:Nat,b:Nat)->Real:
    return sum(XX(1,i,a)*cS2r(i,b) for i in range(NB))
@table(NB,no+15)
def cV2r(i:Nat,b:Nat)->Real:
    return sum(mV2(i,j)*XX(1,j,b) for j in range(NB))
@table(no+15,no+15)
def cV2(a:Nat,b:Nat)->Real:
    return sum(XX(1,i,a)*cV2r(i,b) for i in range(NB))
@table(NB,no+15)
def cR2r(i:Nat,b:Nat)->Real:
    return sum(mR2(i,j)*XX(3,j,b) for j in range(NB))
@table(no+15,no+15)
def cR2(a:Nat,b:Nat)->Real:
    return sum(XX(3,i,a)*cR2r(i,b) for i in range(NB))
@table(NB,no+15)
def cX2r(i:Nat,b:Nat)->Real:
    return sum(mS(i,j)*XX(1,j,b) for j in range(NB))
@table(no+15,no+15)
def cX2(a:Nat,b:Nat)->Real:
    return sum(XX(3,i,a)*cX2r(i,b) for i in range(NB))
@table(NB,no+15)
def caar(i:Nat,b:Nat)->Real:
    return sum(mS(i,j)*al(j,b) for j in range(NB))
@table(no+15,no+15)
def caa(a:Nat,b:Nat)->Real:
    return sum(al(i,a)*caar(i,b) for i in range(NB))
@table(NB,no+15)
def cabr(i:Nat,b:Nat)->Real:
    return sum(mT(i,j)*be(j,b) for j in range(NB))
@table(no+15,no+15)
def cab(a:Nat,b:Nat)->Real:
    return sum(al(i,a)*cabr(i,b) for i in range(NB))
@table(NB,no+15)
def cbbr(i:Nat,b:Nat)->Real:
    return sum(mU(i,j)*be(j,b) for j in range(NB))
@table(no+15,no+15)
def cbb(a:Nat,b:Nat)->Real:
    return sum(be(i,a)*cbbr(i,b) for i in range(NB))
@table(NB,no+15)
def cphr(i:Nat,b:Nat)->Real:
    return sum(mS(i,j)*phx(j,b) for j in range(NB))
@table(no+15,no+15)
def cph(a:Nat,b:Nat)->Real:
    return sum(phx(i,a)*cphr(i,b) for i in range(NB))
def mQ(a:Nat,b:Nat)->Real:
    return 0.375*cT1(a,b)+2.4576*cS1(a,b)-7.68*cV1(a,b)+0.125*cT2(a,b)+0.845*cS2(a,b)-1.3*cV2(a,b)+(cR1(a,b)-2*7.68*cX1(a,b)+7.68**2*cV1(a,b))/0.68+(cR2(a,b)-2*1.3*cX2(a,b)+1.3**2*cV2(a,b))/0.3+(caa(a,b)+2*cab(a,b)+cbb(a,b))/0.7974
assert psd(no+15,lambda a,b:2*(bb(a,b) if a<no else 0)-mQ(a,b)-((d(a) if a<no else 0.001) if a==b else 0))
def dl(a:Nat,b:Nat)->Real:
    return 1 if a==b else 0
assert psd(no,lambda a,b:dl(a,b)-cph(a,b))
def r4(i:Nat,p:Nat,j:Nat,q:Nat)->Real:
    return mS(i,p)*mS(j,q)*fR(pp(i,p)*pp(j,q)/(pp(i,p)+pp(j,q)),(pc(j,q,1)-pc(i,p,1))**2+(pc(j,q,2)-pc(i,p,2))**2+(pc(j,q,3)-pc(i,p,3))**2)
def gq(g:Nat,i:Nat)->Nat:
    return ps(i) if g%2==1 else i
def gr(g:Nat,i:Nat)->Nat:
    return py(i) if g%2==1 else i
def gp(g:Nat,i:Nat)->Nat:
    return gq(g//4,gr(g//2,ps(gr(g,i))))
def rr(c:Nat,v:Nat)->Real:
    return r4(ca(c),cb(c),pa(v),pb(v))
@table(NC,NL*(NL+1)//2)
def rt(c:Nat,v:Nat)->Real:
    return rr(c,v) if cls(v)<=c else 0
def ra(c:Nat,v:Nat)->Real:
    return rt(c,v) if cls(v)<=c else rr(c,v)
def rb(u:Nat,v:Nat)->Real:
    return ra(cls(u),pI(gp(gi(u),pa(v)),gp(gi(u),pb(v))))
@table(NL*(NL+1)//2,NL*(NL+1)//2)
def rs(u:Nat,v:Nat)->Real:
    return rb(u,v) if cls(v)<=cls(u) else rb(v,u)
assert all(gi(pI(i,j))<8 and ca(cls(pI(i,j)))==gp(gi(pI(i,j)),pa(pI(i,j))) and cb(cls(pI(i,j)))==gp(gi(pI(i,j)),pb(pI(i,j))) for i in range(NL) for j in range(NL))
assert all((pa(pI(i,j))==i and pb(pI(i,j))==j) or (pa(pI(i,j))==j and pb(pI(i,j))==i) for i in range(NL) for j in range(NL))
@table(KG,no,NL)
def g1(k:Nat,a:Nat,j:Nat)->Real:
    return sum(LG(k,a,b)*ph(j,b) for b in range(no))
@table(KG,NL,NL)
def g2(k:Nat,i:Nat,j:Nat)->Real:
    return sum(ph(i,a)*g1(k,a,j) for a in range(no))
@table(NL,NL,NL,KG)
def gh(p:Nat,i:Nat,j:Nat,k:Nat)->Real:
    u=pI(i,p)
    return 0 if i<j or i<p else sum((0 if i<q else rs(u,pI(j,q))*g2(k,p,q) if j<i and p<i and q<i else rs(u,pI(j,q))*g2(k,p,q)/(1+dl(i,j)+dl(i,p)+dl(i,q))) for q in range(NL))
@table(NL,NL,KG)
def g3(i:Nat,j:Nat,k:Nat)->Real:
    return sum(gh(p,i,j,k) for p in range(NL))
@table(KG,KG)
def g5(k:Nat,l:Nat)->Real:
    return sum(g2(k,i,j)*g3(i,j,l) for i in range(NL) for j in range(NL))
def g4(k:Nat,l:Nat)->Real:
    return (1+eg(k)*eg(l))*(g5(k,l)+g5(l,k))
assert psd(KG,lambda k,l:dl(k,l)-g4(k,l)) and all(LG(k,a,b)==eg(k)*LG(k,b,a) for k in range(KG) for a in range(no) for b in range(no))
assert all(py(i)<NL and py(py(i))==i and lo(py(i),0)==lo(i,0) and lo(py(i),1)==lo(i,1) and lo(py(i),2)==-lo(i,2) and lo(py(i),3)==lo(i,3) and all(ph(py(i),a)==sy(a)*ph(i,a) for a in range(no)) for i in range(NL))
assert all(ps(i)<NL and ps(ps(i))==i and lo(ps(i),0)==lo(i,0) and lo(ps(i),1)==lo(i,2) and lo(ps(i),2)==lo(i,1) and lo(ps(i),3)==lo(i,3) and all(ph(ps(i),a)==ss(a)*ph(i,sw(a)) for a in range(no)) for i in range(NL))
assert all(sw(a)<no and (axl(a)!=1 or all(ph(i,a)==0 or (lo(i,1)==0 and lo(i,2)==0) for i in range(NL))) for a in range(no))
def d3(p:Nat,q:Nat,r:Nat,a:Nat,b:Nat,c:Nat)->Real:
    return 1 if a==p and b==q and c==r else 0
def ds(p:Nat,q:Nat,r:Nat,a:Nat,b:Nat,c:Nat)->Real:
    return (2*d3(p,q,r,a,b,c)-2*d3(q,p,r,a,b,c)+d3(r,q,p,a,b,c)+d3(p,r,q,a,b,c)-d3(r,p,q,a,b,c)-d3(q,r,p,a,b,c))/6
assert all(0<ua(i) for i in range(ng))
def nW(i:Nat,j:Nat,p:Real,q:Real,k:Nat)->Real:
    return dl(k,0) if i==0 and j==0 else (1/(2*(p+q)) if k==1 else 0) if i==1 and j==1 else (1/(2*p) if k==0 else -q/(2*p*(p+q)) if k==1 else 0) if i==2 and j==0 else (1/(2*q) if k==0 else -p/(2*q*(p+q)) if k==1 else 0) if i==0 and j==2 else (1/(4*p*q) if k==0 else -1/(4*p*q) if k==1 else 3/(4*(p+q)**2)) if i==2 and j==2 else 0
def nV(i:Nat,p:Real,k:Nat)->Real:
    return dl(k,0) if i==0 else 0 if i==1 else (-1)**k/(2*p)
def uP(i:Nat,j:Nat)->Real:
    return ua(i)+ua(j)
def uM(i:Nat,j:Nat)->Real:
    return ua(i)*ua(j)/uP(i,j)
def uC(i:Nat,j:Nat)->Real:
    return (ua(i)*uz(i)+ua(j)*uz(j))/uP(i,j)
def uK(i:Nat,j:Nat)->Real:
    return exp(-(uM(i,j)*(uz(i)-uz(j))**2))*sqrt(pi/uP(i,j))**3
@table(ng,ng,ng,ng,5)
def uB(i:Nat,j:Nat,k:Nat,l:Nat,t:Nat)->Real:
    m=uP(i,j)*uP(k,l)/(uP(i,j)+uP(k,l))
    return uK(i,j)*uK(k,l)*(2*sqrt(m)/sqrt(pi))*boys(t,m*(uC(k,l)-uC(i,j))**2)
@table(3*ng,3*ng)
def uS(p:Nat,q:Nat)->Real:
    return dl(p%3,q%3)*uK(p//3,q//3)*(1 if p%3==0 else 1/(2*uP(p//3,q//3)))
def uV(p:Nat,q:Nat,z:Real)->Real:
    w=uP(p//3,q//3)
    return uK(p//3,q//3)*(2*sqrt(w)/sqrt(pi)*sum(nV((1 if p%3==1 else 0)+(1 if q%3==1 else 0),w,a)*nV((1 if p%3==2 else 0)+(1 if q%3==2 else 0),w,b)*boys(a+b,w*(z-uC(p//3,q//3))**2) for a in range(2) for b in range(2)))
@table(3*ng,3*ng)
def uH(p:Nat,q:Nat)->Real:
    return uS(p,q)*uM(p//3,q//3)*(5-2*dl(p%3,0)-2*uM(p//3,q//3)*(uz(p//3)-uz(q//3))**2)-7*uV(p,q,-0.175)-uV(p,q,1.225)
@table(3*ng,3*ng,3*ng,3*ng)
def uW(p:Nat,q:Nat,r:Nat,s:Nat)->Real:
    v=uP(p//3,q//3)
    w=uP(r//3,s//3)
    return sum(nW((1 if p%3==1 else 0)+(1 if q%3==1 else 0),(1 if r%3==1 else 0)+(1 if s%3==1 else 0),v,w,a)*nW((1 if p%3==2 else 0)+(1 if q%3==2 else 0),(1 if r%3==2 else 0)+(1 if s%3==2 else 0),v,w,b)*uB(p//3,q//3,r//3,s//3,a+b) for a in range(3) for b in range(3))
def uA(s:Real,i:Nat,j:Nat)->Real:
    return (1+s)/2*(dl(i,1)*dl(j,1)+dl(i,2)*dl(j,2))+(1-s)/2*(dl(i,1)*dl(j,2)-dl(i,2)*dl(j,1))
assert all(lsA(l,0)<no and lsA(l,1)<no and lsA(l,2)<no for l in range(mA)) and all(lqA(l,0)<no and lqA(l,1)<no for l in range(mqA))
@table(no,no,no)
def w3A(a:Nat,b:Nat,c:Nat)->Real:
    return 1000000000 if sy(a)*sy(b)*sy(c)!=1 or (1<0.5 and ((axl(a)==1 and axl(b)==1) or (axl(b)==1 and axl(c)==1) or (axl(c)==1 and axl(a)==1))) else d(a)+d(b)+d(c)-12.3-(-50.79975)+32*sum(d3(lsA(l,0),lsA(l,1),lsA(l,2),a,b,c) for l in range(mA))
@table(mA,no,no,no)
def z3A(l:Nat,a:Nat,b:Nat,c:Nat)->Real:
    p=lsA(l,0)
    q=lsA(l,1)
    r=lsA(l,2)
    return 16*(ds(p,q,r,a,b,c)+1*ss(p)*ss(q)*ss(r)*ds(sw(p),sw(q),sw(r),a,b,c))-sum(YA(l,0,k,c)*LG(k,a,b)+YA(l,1,k,a)*LG(k,b,c)+YA(l,2,k,b)*LG(k,c,a) for k in range(KG))
def m3A(i:Nat,j:Nat)->Real:
    return sum(z3A(i,a,b,c)*z3A(j,a,b,c)/w3A(a,b,c) for a in range(no) for b in range(no) for c in range(no))+sum(YA(i,t,k,c)*YA(j,t,k,c) for t in range(3) for k in range(KG) for c in range(no))
@table(mA,mA)
def mhA(i:Nat,j:Nat)->Real:
    return m3A(i,j) if j<=i else 0
def mmA(i:Nat,j:Nat)->Real:
    return mhA(i,j) if j<=i else mhA(j,i)
assert all(0<w3A(a,b,c) for a in range(no) for b in range(no) for c in range(no)) and psd(mA,lambda i,j:32*dl(i,j)-mmA(i,j))
@table(no,no)
def w2A(a:Nat,b:Nat)->Real:
    return 1000000000 if 1<0.5 and axl(a)==1 and axl(b)==1 else d(a)+d(b)-12.3-(-50.79975)+32*sum(dl(a,lqA(l,0))*dl(b,lqA(l,1)) for l in range(mqA))
@table(mqA,no,no)
def z2A(l:Nat,a:Nat,b:Nat)->Real:
    return 32*(dl(a,lqA(l,0))*dl(b,lqA(l,1)))-sum(YqA(l,k)*LG(k,a,b) for k in range(KG))
def m2A(i:Nat,j:Nat)->Real:
    return sum(z2A(i,a,b)*z2A(j,a,b)/w2A(a,b) for a in range(no) for b in range(no))+sum(YqA(i,k)*YqA(j,k) for k in range(KG))
assert all(0<w2A(a,b) for a in range(no) for b in range(no)) and psd(mqA,lambda i,j:32*dl(i,j)-m2A(i,j))
assert all(0<=d(a)-12.3-(-50.79975) for a in range(no))
def uUA(p:Nat,q:Nat,r:Nat)->Real:
    return (1+real(0)+1)/2*ucA(0,p//3,q//3,r//3)*dl(p%3,0)*dl(q%3,0)*dl(r%3,0)+ucA(1,p//3,q//3,r//3)*dl(p%3,0)*uA(1,q%3,r%3)+ucA(2,p//3,q//3,r//3)*dl(q%3,0)*uA(1,p%3,r%3)+ucA(3,p//3,q//3,r//3)*dl(r%3,0)*uA(1,p%3,q%3)
@table(3*ng,3*ng,3*ng)
def uTA(p:Nat,q:Nat,r:Nat)->Real:
    return 2*uUA(p,q,r)-2*uUA(q,p,r)+uUA(r,q,p)+uUA(p,r,q)-uUA(r,p,q)-uUA(q,r,p)
@table(3,3*ng,3*ng,3*ng)
def uRA(t:Nat,p:Nat,q:Nat,r:Nat)->Real:
    return uTA(p,q,r) if t==0 else uTA(r,p,q) if t==1 else uTA(q,r,p)
@table(3*ng,3*ng,3,3*ng)
def uQA(p:Nat,q:Nat,t:Nat,r:Nat)->Real:
    return sum(uRA(t,p,q,s)*uS(r,s) for s in range(3*ng))
assert show(sum((uW(p,i,q,j)+(uH(p,i)-(-50.73201)/3*uS(p,i))*uS(q,j))*sum(uRA(t,p,q,r)*uQA(i,j,t,r) for t in range(3) for r in range(3*ng)) for p in range(3*ng) for q in range(3*ng) for i in range(3*ng) for j in range(3*ng)))<0
assert all(lsB(l,0)<no and lsB(l,1)<no and lsB(l,2)<no for l in range(mB)) and all(lqB(l,0)<no and lqB(l,1)<no for l in range(mqB))
@table(no,no,no)
def w3B(a:Nat,b:Nat,c:Nat)->Real:
    return 1000000000 if sy(a)*sy(b)*sy(c)!=(-1) or ((-1)<0.5 and ((axl(a)==1 and axl(b)==1) or (axl(b)==1 and axl(c)==1) or (axl(c)==1 and axl(a)==1))) else d(a)+d(b)+d(c)-12.3-(-34.60592)+32*sum(d3(lsB(l,0),lsB(l,1),lsB(l,2),a,b,c) for l in range(mB))
@table(mB,no,no,no)
def z3B(l:Nat,a:Nat,b:Nat,c:Nat)->Real:
    p=lsB(l,0)
    q=lsB(l,1)
    r=lsB(l,2)
    return 16*(ds(p,q,r,a,b,c)+(-1)*ss(p)*ss(q)*ss(r)*ds(sw(p),sw(q),sw(r),a,b,c))-sum(YB(l,0,k,c)*LG(k,a,b)+YB(l,1,k,a)*LG(k,b,c)+YB(l,2,k,b)*LG(k,c,a) for k in range(KG))
def m3B(i:Nat,j:Nat)->Real:
    return sum(z3B(i,a,b,c)*z3B(j,a,b,c)/w3B(a,b,c) for a in range(no) for b in range(no) for c in range(no))+sum(YB(i,t,k,c)*YB(j,t,k,c) for t in range(3) for k in range(KG) for c in range(no))
@table(mB,mB)
def mhB(i:Nat,j:Nat)->Real:
    return m3B(i,j) if j<=i else 0
def mmB(i:Nat,j:Nat)->Real:
    return mhB(i,j) if j<=i else mhB(j,i)
assert all(0<w3B(a,b,c) for a in range(no) for b in range(no) for c in range(no)) and psd(mB,lambda i,j:32*dl(i,j)-mmB(i,j))
@table(no,no)
def w2B(a:Nat,b:Nat)->Real:
    return 1000000000 if (-1)<0.5 and axl(a)==1 and axl(b)==1 else d(a)+d(b)-12.3-(-34.60592)+32*sum(dl(a,lqB(l,0))*dl(b,lqB(l,1)) for l in range(mqB))
@table(mqB,no,no)
def z2B(l:Nat,a:Nat,b:Nat)->Real:
    return 32*(dl(a,lqB(l,0))*dl(b,lqB(l,1)))-sum(YqB(l,k)*LG(k,a,b) for k in range(KG))
def m2B(i:Nat,j:Nat)->Real:
    return sum(z2B(i,a,b)*z2B(j,a,b)/w2B(a,b) for a in range(no) for b in range(no))+sum(YqB(i,k)*YqB(j,k) for k in range(KG))
assert all(0<w2B(a,b) for a in range(no) for b in range(no)) and psd(mqB,lambda i,j:32*dl(i,j)-m2B(i,j))
assert all(0<=d(a)-12.3-(-34.60592) for a in range(no))
def uUB(p:Nat,q:Nat,r:Nat)->Real:
    return (1+real(0)+(-1))/2*ucB(0,p//3,q//3,r//3)*dl(p%3,0)*dl(q%3,0)*dl(r%3,0)+ucB(1,p//3,q//3,r//3)*dl(p%3,0)*uA((-1),q%3,r%3)+ucB(2,p//3,q//3,r//3)*dl(q%3,0)*uA((-1),p%3,r%3)+ucB(3,p//3,q//3,r//3)*dl(r%3,0)*uA((-1),p%3,q%3)
@table(3*ng,3*ng,3*ng)
def uTB(p:Nat,q:Nat,r:Nat)->Real:
    return 2*uUB(p,q,r)-2*uUB(q,p,r)+uUB(r,q,p)+uUB(p,r,q)-uUB(r,p,q)-uUB(q,r,p)
@table(3,3*ng,3*ng,3*ng)
def uRB(t:Nat,p:Nat,q:Nat,r:Nat)->Real:
    return uTB(p,q,r) if t==0 else uTB(r,p,q) if t==1 else uTB(q,r,p)
@table(3*ng,3*ng,3,3*ng)
def uQB(p:Nat,q:Nat,t:Nat,r:Nat)->Real:
    return sum(uRB(t,p,q,s)*uS(r,s) for s in range(3*ng))
assert show(sum((uW(p,i,q,j)+(uH(p,i)-(-34.56856)/3*uS(p,i))*uS(q,j))*sum(uRB(t,p,q,r)*uQB(i,j,t,r) for t in range(3) for r in range(3*ng)) for p in range(3*ng) for q in range(3*ng) for i in range(3*ng) for j in range(3*ng)))<0
```

The certificate's arrays, by value or by size: lo: 537 × 4; ph: 163 × 107; d: 107; pa: 13366; pb: 13366; pI: 163 × 163; py: 163; ps: 163; sy: 107; ss: 107; sw: 107; axl: 107; NB0 = 537; mA0 = 55; lsA: 55 × 3; YA: 55 × 3 × 25 × 107; mqA0 = 1; lqA = [[0, 0]]; YqA: 1 × 25; ucA: 4 × 24 × 24 × 24; ua: 24; uz: 24; ng0 = 24; mB0 = 42; lsB: 42 × 3; YB: 42 × 3 × 25 × 107; mqB0 = 4; lqB = [[0, 35], [0, 60], [35, 0], [60, 0]]; YqB: 4 × 25; ucB: 4 × 24 × 24 × 24; bb: 107 × 122; XX: 4 × 537 × 122; no0 = 107; NL0 = 163; KG0 = 25; LG: 25 × 107 × 107; gi: 13366; cls: 13366; ca: 3103; cb: 3103; NC0 = 3103; eg: 25.

The calls to `show` printed:

```text
[-0.001096391758296838987197963 +/- 4.66e-28]
[-0.001241947123092760377310583 +/- 3.95e-28]
```

## Proof

Comments that start with `-->` or `/->` are Lean's own output: what is new in the first goal and its hypotheses before the next tactic, apart from very long entries. In them, … is a subterm that hasn't changed since that goal or hypothesis was last shown.

```lean
set_option maxHeartbeats 2000000
section
open MeasureTheory Real Finset
noncomputable section
structure BI (f : Space → ℝ) : Prop where
  i : Integrable f
  b : ∃ C, ∀ x, |f x| ≤ C
lemma BI.mi {f g : Space → ℝ} (h : BI f) (k : Integrable g) : Integrable fun x => f x*g x := by
  obtain ⟨C,c⟩ := h.b
  --> C : ℝ;  c : ∀ (x : Space), |f x| ≤ C
  exact k.bdd_mul h.i.1 (.of_forall c)
lemma BI.mul {f g} (h : BI f) (k : BI g) : BI fun x => f x*g x := by
  obtain ⟨C,c⟩ := h.b; obtain ⟨D,d⟩ := k.b
  --> C : ℝ;  c : ∀ (x : Space), |f x| ≤ C;  D : ℝ;  d : ∀ (x : Space), |g x| ≤ D
  exact ⟨h.mi k.i,C*D,fun x => by rw [abs_mul]; /-> x : Space  ⊢ |f x| * |g x| ≤ C * D -/ exact mul_le_mul (c x) (d x) (abs_nonneg _) ((abs_nonneg _).trans (c x))⟩
lemma BI.add {f g} (h : BI f) (k : BI g) : BI fun x => f x+g x := by
  obtain ⟨C,c⟩ := h.b; obtain ⟨D,d⟩ := k.b
  exact ⟨h.i.add k.i,C+D,fun x => (abs_add_le _ _).trans (add_le_add (c x) (d x))⟩
lemma BI.sm {f} (h : BI f) (a : ℝ) : BI fun x => a*f x := by
  obtain ⟨C,c⟩ := h.b
  --> C : ℝ;  c : ∀ (x : Space), |f x| ≤ C
  exact ⟨h.i.const_mul a,|a| *C,fun x => by rw [abs_mul]; gcongr; /-> x : Space  ⊢ |f x| ≤ C -/ exact c x⟩
lemma BI.zero : BI fun _ => 0 := ⟨by simp,0,by simp⟩
lemma BI.sum {ι} (s : Finset ι) {f : ι → Space → ℝ} (h : ∀ i∈s, BI (f i)) : BI fun x => ∑ i∈s, f i x := by
  have := Finset.sum_induction f BI (fun _ _ => BI.add) BI.zero h
  rwa [Finset.sum_fn] at this
lemma BI.tr {f} (h : BI f) (c : Space) : BI fun x => f (x+c) :=
  ⟨h.i.comp_add_right c,h.b.imp fun _ h _ => h _⟩
lemma BI.mono {f g : Space → ℝ} (h : BI f) (m : AEStronglyMeasurable g) (l : ∀ x, |g x| ≤ f x) : BI g :=
  ⟨h.i.mono' m (.of_forall l),h.b.imp fun _ h x => (l x).trans ((le_abs_self _).trans (h x))⟩
lemma BI.cc {f : Space → ℝ} (h : Continuous f) (k : HasCompactSupport f) : BI f :=
  ⟨h.integrable_of_hasCompactSupport k,h.bounded_above_of_compact_support k⟩
lemma radI (n : ℕ) {k : ℝ} (h : 0<k) : IntegrableOn (fun r : ℝ => r^n*exp (-k*r)) (Set.Ioi 0) := by
  simpa using integrableOn_rpow_mul_exp_neg_mul_rpow (s:=n) (p:=1) (by linarith [n.cast_nonneg (α:=ℝ)]) (by norm_num) h
lemma BI.rad (n : ℕ) {k : ℝ} (h : 0<k) : BI fun x => ‖x‖^n*exp (-k*‖x‖) := by
  constructor
  --> ⊢ Integrable (fun x => ‖x‖ ^ n * rexp (-k * ‖x‖)) volume
  · rw [integrable_fun_norm_addHaar volume (f:=fun r => r^n*exp (-k*r))]
    --> ⊢ IntegrableOn (fun y => y ^ (Module.finrank ℝ Space - 1) • (y ^ n * rexp (-k * y))) (Set.Ioi 0) volume
    simpa [pow_add,mul_assoc] using radI (2+n) h
  --> ⊢ ∃ C, ∀ (x : Space), |‖x‖ ^ n * rexp (-k * ‖x‖)| ≤ C
  · refine ⟨n.factorial/k^n,fun x => ?_⟩
    --> x : Space  ⊢ |‖x‖ ^ n * rexp (-k * ‖x‖)| ≤ ↑n.factorial / k ^ n
    have := pow_div_factorial_le_exp (k*‖x‖) (by positivity) n
    --> this : (k * ‖x‖) ^ n / ↑n.factorial ≤ rexp (k * ‖x‖)
    rw [abs_of_nonneg (by positivity),neg_mul,exp_neg]
    --> ⊢ ‖x‖ ^ n * (rexp (k * ‖x‖))⁻¹ ≤ ↑n.factorial / k ^ n
    rw [mul_pow] at this
    --> this : k ^ n * ‖x‖ ^ n / ↑n.factorial ≤ rexp (k * ‖x‖)
    field_simp at this ⊢; /-> this : k ^ n * ‖x‖ ^ n ≤ ↑n.factorial * rexp (k * ‖x‖)  ⊢ k ^ n * ‖x‖ ^ n ≤ ↑n.factorial * rexp (k * ‖x‖) -/ linarith
lemma yuk : Integrable fun x : Space => exp (-‖x‖)/‖x‖ := by
  rw [integrable_fun_norm_addHaar volume (f:=fun r => exp (-r)/r)]
  refine (radI 1 one_pos).congr_fun (fun x h => ?_) measurableSet_Ioi
  simp; field_simp
lemma inv_yuk {r : ℝ} (h : 0≤r) : 1/r ≤ 1+exp (-r)/r := by
  rcases h.eq_or_lt with rfl|h
  --> h : 0 ≤ 0  ⊢ 1 / 0 ≤ 1 + rexp (-0) / 0
  · simp
  --> h : 0 < r
  field_simp; /-> ⊢ 1 ≤ r + rexp (-r) -/ linarith [add_one_le_exp (-r)]
lemma div_yuk {r : ℝ} (a : ℝ) (h : 0≤r) {C} (c : |a| ≤ C) : ‖a/r‖ ≤ |a|+C*(exp (-r)/r) := by
  rw [norm_div,norm_of_nonneg h,norm_eq_abs,div_eq_mul_one_div]
  --> ⊢ |a| * (1 / r) ≤ |a| + C * (rexp (-r) / r)
  grw [inv_yuk h,mul_add,mul_one]; /-> ⊢ |a| + |a| * (rexp (-r) / r) ≤ |a| + C * (rexp (-r) / r) -/ gcongr
lemma BI.dv {f} (h : BI f) (c : Space) : Integrable fun x => f x/‖x-c‖ := by
  obtain ⟨C,b⟩ := h.b
  --> C : ℝ;  b : ∀ (x : Space), |f x| ≤ C
  exact (h.i.abs.add ((yuk.comp_sub_right c).const_mul C)).mono'
    (h.i.aemeasurable.div (by fun_prop)).aestronglyMeasurable (.of_forall fun x => div_yuk _ (norm_nonneg _) (b x))
lemma BI.d0 {f} (h : BI f) : Integrable fun x => f x/‖x‖ := by simpa using h.dv 0
lemma BI.d2 {f g} (h : BI f) (k : BI g) : Integrable fun x : Space×Space => f x.1*g x.2/‖x.1-x.2‖ := by
  obtain ⟨C,b⟩ := h.b
  --> C : ℝ;  b : ∀ (x : Space), |f x| ≤ C
  have a := k.i.abs.convolution_integrand (ContinuousLinearMap.mul ℝ ℝ) yuk
  --> a : Integrable (fun p => ((ContinuousLinearMap.mul ℝ ℝ) |g p.2|) (rexp (-‖p.1 - p.2‖) / ‖p.1 - p.2‖)) (volume.prod volume)
  have p := h.i.mul_prod k.i
  --> p : Integrable (fun z => f z.1 * g z.2) (volume.prod volume)
  refine (p.abs.add (a.const_mul C)).mono' (p.aemeasurable.div (by fun_prop)).aestronglyMeasurable (.of_forall fun x => ?_)
  --> x : Space × Space
  --> ⊢ ‖f x.1 * g x.2 / ‖x.1 - x.2‖‖ ≤ ((fun a => |f a.1 * g a.2|) + fun x => C * ((ContinuousLinearMap.mul ℝ ℝ) |g x.2|) (rexp (-‖x.1 - x.2‖) / ‖x.1 - x.2‖)) x
  refine (div_yuk _ (norm_nonneg _) (C:=C*|g x.2|) (by rw [abs_mul]; gcongr; apply b)).trans ?_
  --> ⊢ |f x.1 * g x.2| + C * |g x.2| * (rexp (-‖x.1 - x.2‖) / ‖x.1 - x.2‖) ≤ …
  simp [mul_assoc]
def ee (i : Fin 3) : Space := EuclideanSpace.single i 1
abbrev PD (f : Space → ℝ) (i : Fin 3) (x : Space) (d : ℝ) := HasDerivAt (fun t : ℝ => f (x+t•ee i)) d 0
lemma pdmul {f g i x a b} (h : PD f i x a) (k : PD g i x b) : PD (fun x => f x*g x) i x (a*g x+f x*b) := by
  simpa using h.fun_mul k
lemma ibp0 {f g : Space → ℝ} (i) (hf : Integrable f) (hg : Integrable g) (h : ∀ x≠0, PD f i x (g x)) : ∫ x, g x=0 := …  -- left out, as it's much like another proof
def dd (i : Fin 3) (f : Space → ℝ) (x : Space) := fderiv ℝ f x (ee i)
lemma pdd {f : Space → ℝ} {x} (h : DifferentiableAt ℝ f x) (i) : PD f i x (dd i f x) := h.hasFDerivAt.hasLineDerivAt _
def BB : Submodule ℝ (Space → ℝ) where
  carrier := {f | BI f}
  zero_mem' := BI.zero
  add_mem' := BI.add
  smul_mem' := fun c _ h => BI.sm h c
def wform {G} [AddCommGroup G] [Module ℝ G] (v : G → Space → ℝ) (w : Space → ℝ)
    (a : ∀ f g x, v (f+g) x=v f x+v g x) (s : ∀ (c:ℝ) f x, v (c•f) x=c*v f x)
    (h : ∀ f g, Integrable fun x => v f x*v g x/w x) : G →ₗ[ℝ] G →ₗ[ℝ] ℝ :=
  LinearMap.mk₂ ℝ (fun f g => ∫ x, v f x*v g x/w x)
   (by intros; simp only [a,add_mul,add_div]; /-> m₁✝ m₂✝ n✝ : G  ⊢ ∫ (x : Space), v m₁✝ x * v n✝ x / w x + v m₂✝ x * v n✝ x / w x = (∫ (x : Space), v m₁✝ x * v n✝ x / w x) + ∫ (x : Space), v m₂✝ x * v n✝ x / w x -/ exact integral_add (h _ _) (h _ _))
   (by intros; simp only [s,smul_eq_mul,← integral_const_mul]; congr 1; ext; /-> c✝ : ℝ;  m✝ n✝ : G;  x✝ : Space  ⊢ c✝ * v m✝ x✝ * v n✝ x✝ / w x✝ = c✝ * (v m✝ x✝ * v n✝ x✝ / w x✝) -/ ring)
   (by intros; simp only [a,mul_add,add_div]; /-> m✝ n₁✝ n₂✝ : G  ⊢ ∫ (x : Space), v m✝ x * v n₁✝ x / w x + v m✝ x * v n₂✝ x / w x = (∫ (x : Space), v m✝ x * v n₁✝ x / w x) + ∫ (x : Space), v m✝ x * v n₂✝ x / w x -/ exact integral_add (h _ _) (h _ _))
   (by intros; simp only [s,smul_eq_mul,← integral_const_mul]; congr 1; ext; /-> c✝ : ℝ;  m✝ n✝ : G;  x✝ : Space  ⊢ v m✝ x✝ * (c✝ * v n✝ x✝) / w x✝ = c✝ * (v m✝ x✝ * v n✝ x✝ / w x✝) -/ ring)
lemma triang {G} [AddCommGroup G] [Module ℝ G] (E V : G →ₗ[ℝ] G →ₗ[ℝ] ℝ)
    (Es : ∀ a b, E a b=E b a) (Vs : ∀ a b, V a b=V b a) (Ep : ∀ a, 0≤E a a) (Vp : ∀ a, 0≤V a a)
    {ι} (m : ι → G) (d : ι → ℕ) (l : ℕ → ℝ) (lm : StrictMono l) (lp : ∀ n, 0<l n)
    (t : ∀ i, ∃ p∈Submodule.span ℝ (m '' {j | d j<d i}), ∀ u, E u (m i)=l (d i)*V u (m i)+V u p)
    (N u) (o : ∀ i, d i<N → V u (m i)=0) (p) (hp : p∈Submodule.span ℝ (Set.range m)) :
    l N*(2*V u p-V p p) ≤ E u u := by
  let S (n) : Submodule ℝ G :=
    { carrier := {w | (∀ v, E v w=l n*V v w) ∧ (n<N → V u w=0)}
      zero_mem' := by simp
      add_mem' := fun a b => ⟨fun v => by simp [a.1,b.1,mul_add],fun h => by simp [a.2 h,b.2 h]⟩
      smul_mem' := fun c _ a => ⟨fun v => by simp [a.1]; ring,fun h => by simp [a.2 h]⟩ }
  let T (n) := ⨆ j : Fin n, S j
  have ST {j n w} (h : j<n) (k : w∈S j) : w∈T n := Submodule.mem_iSup_of_mem ⟨j,h⟩ k
  have sol (n p) (h : p∈T n) : ∃ q∈T n, (∀ v, E v q=l n*V v q-V v p) ∧ (n<N → V u q=0) := by
    induction h using Submodule.iSup_induction' with
    | mem j x h =>
      --> j : Fin n;  x : G;  h : x ∈ S ↑j
      --> ⊢ ∃ q ∈ T n, (∀ (v : G), (E v) q = l n * (V v) q - (V v) x) ∧ (n < N → (V u) q = 0)
      have := sub_pos.2 (lm j.2)
      --> this : 0 < l n - l ↑j
      exact ⟨(l n-l j)⁻¹•x,Submodule.smul_mem _ _ (ST j.2 h),fun v => by simp [h.1]; field_simp; ring,fun k => by simp [h.2 (j.2.trans k)]⟩
    --> ⊢ ∃ q ∈ T n, (∀ (v : G), (E v) q = l n * (V v) q - (V v) 0) ∧ (n < N → (V u) q = 0)
    | zero => exact ⟨0,by simp⟩
    | add x y _ _ a b =>
      --> x y : G;  hx✝ : x ∈ ⨆ i, S ↑i;  hy✝ : y ∈ ⨆ i, S ↑i
      --> a : ∃ q ∈ T n, (∀ (v : G), (E v) q = l n * (V v) q - (V v) x) ∧ (n < N → (V u) q = 0)
      --> b : ∃ q ∈ T n, (∀ (v : G), (E v) q = l n * (V v) q - (V v) y) ∧ (n < N → (V u) q = 0)
      --> ⊢ ∃ q ∈ T n, (∀ (v : G), (E v) q = l n * (V v) q - (V v) (x + y)) ∧ (n < N → (V u) q = 0)
      obtain ⟨a,a1,a2,a3⟩ := a; obtain ⟨b,b1,b2,b3⟩ := b
      --> a : G;  a1 : a ∈ T n;  a2 : ∀ (v : G), (E v) a = l n * (V v) a - (V v) x;  a3 : n < N → (V u) a = 0
      --> b : G;  b1 : b ∈ T n;  b2 : ∀ (v : G), (E v) b = l n * (V v) b - (V v) y;  b3 : n < N → (V u) b = 0
      exact ⟨a+b,add_mem a1 b1,fun v => by simp [a2,b2]; ring,fun h => by simp [a3 h,b3 h]⟩
  have mem (n) : ∀ i, d i<n → m i∈T n := by
    induction n using Nat.strong_induction_on with | _ n ih =>
    --> ih : ∀ m_1 < n, ∀ (i : ι), d i < m_1 → m i ∈ T m_1
    intro i hi
    --> i : ι;  hi : d i < n
    obtain ⟨p,a,b⟩ := t i
    --> hp : p✝ ∈ Submodule.span ℝ (Set.range m);  a : p ∈ Submodule.span ℝ (m '' {j | d j < d i})
    --> b : ∀ (u : G), (E u) (m i) = l (d i) * (V u) (m i) + (V u) p
    obtain ⟨q,q1,q2,q3⟩ := sol (d i) p (Submodule.span_le.2 (by rintro _ ⟨j,h,rfl⟩; exact ih _ hi j h) a)
    --> q : G;  q1 : q ∈ T (d i);  q2 : ∀ (v : G), (E v) q = l (d i) * (V v) q - (V v) p
    --> q3 : d i < N → (V u) q = 0
    have q4 : q∈T n := (iSup_le fun j w h => ST (j.2.trans hi) h : T (d i) ≤ T n) q1
    have : m i+q∈S (d i) := ⟨fun v => by simp [b,q2]; ring,fun h => by simp [o i h,q3 h]⟩
    simpa using sub_mem (ST hi this) q4
  have : p∈⨆ n, S n := Submodule.span_le.2 (by
    --> ⊢ Set.range m ⊆ ↑(⨆ n, S n)
    rintro _ ⟨i,rfl⟩
    --> i : ι  ⊢ m i ∈ ↑(⨆ n, S n)
    exact (iSup_le fun j => le_iSup S j : T (d i+1) ≤ _) (mem _ i (by omega))) hp
  obtain ⟨f,h,rfl⟩ := (Submodule.mem_iSup_iff_exists_finsupp _ _).1 this
  --> f : ℕ →₀ G;  h : ∀ (i : ℕ), f i ∈ S i;  hp : (f.sum fun _i xi => xi) ∈ Submodule.span ℝ (Set.range m)
  --> this : (f.sum fun _i xi => xi) ∈ ⨆ n, S n
  --> ⊢ l N * (2 * (V u) (f.sum fun _i xi => xi) - (V (f.sum fun _i xi => xi)) (f.sum fun _i xi => xi)) ≤ (E u) u
  have ort (i j) (n : j≠i) : V (f j) (f i)=0 := by
    have := Es (f i) (f j)
    --> this : (E (f i)) (f j) = (E (f j)) (f i)
    rw [(h i).1,(h j).1,Vs] at this
    --> this : l j * (V (f j)) (f i) = l i * (V (f j)) (f i)
    exact (mul_eq_mul_right_iff.1 this).resolve_left (lm.injective.ne n)
  have dg (c : ℕ → ℝ) (i) (hi : i∈f.support) : V (∑ j∈f.support, c j•f j) (f i)=c i*V (f i) (f i) := by
    rw [map_sum,LinearMap.sum_apply,sum_eq_single_of_mem i hi]
    --> ⊢ (V (c i • f i)) (f i) = c i * (V (f i)) (f i)
    · simp
    --> ⊢ ∀ b ∈ f.support, b ≠ i → (V (c b • f b)) (f i) = 0
    · intro j _ n; /-> j : ℕ;  a✝ : j ∈ f.support;  n : j ≠ i  ⊢ (V (c j • f j)) (f i) = 0 -/ simp [ort i j n]
  let q := ∑ j∈f.support, (if j<N then 0 else l N/l j)•f j
  have e1 := Ep (u-q)
  --> e1 : 0 ≤ (E (u - q)) (u - q)
  simp only [map_sub,LinearMap.sub_apply,Es q u] at e1
  --> e1 : 0 ≤ (E u) u - (E u) q - ((E u) q - (E q) q)
  refine le_trans ?_ (show 2*E u q-E q q ≤ _ by linarith)
  --> ⊢ … ≤ 2 * (E u) q - (E q) q
  unfold Finsupp.sum q
  --> ⊢ l N * (2 * (V u) (∑ a ∈ f.support, (fun _i xi => xi) a (f a)) - (V (∑ a ∈ f.support, (fun _i xi => xi) a (f a))) (∑ a ∈ f.support, (fun _i xi => xi) a (f a))) ≤ 2 * (E u) (∑ j ∈ f.support, (if j < N then 0 else l N / l j) • f j) - (E (∑ j ∈ f.support, (if j < N then 0 else l N / l j) • f j)) (∑ j ∈ f.support, (if j < N then 0 else l N / l j) • f j)
  rw [map_sum (V u),map_sum (V _),map_sum (E u),map_sum (E _)]
  --> ⊢ l N * (2 * ∑ x ∈ f.support, (V u) ((fun _i xi => xi) x (f x)) - ∑ x ∈ f.support, … ((fun _i xi => xi) x (f x))) ≤ 2 * ∑ x ∈ f.support, (E u) ((if x < N then 0 else l N / l x) • f x) - ∑ x ∈ f.support, … ((if x < N then 0 else l N / l x) • f x)
  simp only [mul_sum,← sum_sub_distrib]
  --> ⊢ ∑ i ∈ f.support, l N * (2 * (V u) (f i) - (V (∑ x ∈ f.support, f x)) (f i)) ≤ ∑ x ∈ f.support, (2 * … - …)
  refine sum_le_sum fun i hi => ?_
  --> i : ℕ;  hi : i ∈ f.support
  --> ⊢ … ≤ 2 * (E u) ((if i < N then 0 else l N / l i) • f i) - … ((if i < N then 0 else l N / l i) • f i)
  have d1 := dg (fun _ => 1) i hi
  --> d1 : (V (∑ j ∈ f.support, 1 • f j)) (f i) = 1 * (V (f i)) (f i)
  simp only [one_smul,one_mul] at d1
  --> d1 : (V (∑ x ∈ f.support, f x)) (f i) = (V (f i)) (f i)
  simp only [map_smul,smul_eq_mul,(h i).1,dg _ i hi,d1]
  --> ⊢ l N * (2 * (V u) (f i) - (V (f i)) (f i)) ≤ 2 * ((if i < N then 0 else l N / l i) * (l i * (V u) (f i))) - (if i < N then 0 else l N / l i) * (l i * ((if i < N then 0 else l N / l i) * (V (f i)) (f i)))
  have a := lp N; have b := lp i; have c := Vp (f i)
  --> a : 0 < l N;  b : 0 < l i;  c : 0 ≤ (V (f i)) (f i)
  split_ifs with k
  --> k : i < N
  --> ⊢ l N * (2 * (V u) (f i) - (V (f i)) (f i)) ≤ 2 * (0 * (l i * (V u) (f i))) - 0 * (l i * (0 * (V (f i)) (f i)))
  · rw [(h i).2 k]; /-> ⊢ l N * (2 * 0 - (V (f i)) (f i)) ≤ 2 * (0 * (l i * 0)) - 0 * (l i * (0 * (V (f i)) (f i))) -/ nlinarith
  --> k : ¬i < N
  --> ⊢ … ≤ 2 * (l N / l i * (l i * (V u) (f i))) - l N / l i * (l i * (l N / l i * (V (f i)) (f i)))
  · have := lm.monotone (not_lt.1 k)
    --> this : l N ≤ l i
    field_simp; /-> ⊢ (2 * (V u) (f i) - (V (f i)) (f i)) * l i ≤ 2 * (V u) (f i) * l i - l N * (V (f i)) (f i) -/ nlinarith
end
end
section
open MeasureTheory Real Finset
noncomputable section
open ProbabilityTheory in
lemma momext (μ ν : Measure Space) {k : ℝ} (hk : 0<k) (a : Integrable (fun x => exp (k*‖x‖)) μ) (b : Integrable (fun x => exp (k*‖x‖)) ν)
    (h : ∀ (t : Space) (n : ℕ), ∫ x, inner ℝ x t^n ∂μ=∫ x, inner ℝ x t^n ∂ν) : μ=ν := …  -- left out, as it's proved elsewhere
lemma momzero {F : Space → ℝ} (m : Measurable F) {k : ℝ} (hk : 0<k) (a : Integrable fun x => F x*exp (k*‖x‖))
    (h : ∀ (t : Space) (n : ℕ), Integrable (fun x => F x*inner ℝ x t^n) ∧ ∫ x, F x*inner ℝ x t^n=0) : ∀ᵐ x, F x=0 := by
  have P {F g : Space → ℝ} (m : Measurable F) (c : Continuous g) (a : Integrable fun x => F x*g x) : Integrable fun x => (F x).toNNReal•g x := by
    refine a.mono (by simp only [NNReal.smul_def]; fun_prop) (.of_forall fun x => ?_)
    --> x : Space  ⊢ ‖(F x).toNNReal • g x‖ ≤ ‖F x * g x‖
    simp only [NNReal.smul_def,smul_eq_mul,norm_mul]; gcongr
    --> ⊢ ‖↑(F x).toNNReal‖ ≤ ‖F x‖
    rcases le_total (F x) 0 with h|h <;> simp [h]
  have n : Measurable fun x => -F x := m.neg
  have := momext (volume.withDensity fun x => (F x).toNNReal) (volume.withDensity fun x => (-F x).toNNReal) hk
    ((integrable_withDensity_iff_integrable_smul m.real_toNNReal).2 (P m (by fun_prop) a))
    ((integrable_withDensity_iff_integrable_smul n.real_toNNReal).2 (P n (by fun_prop) (by simpa using a.fun_neg))) (fun t j => by
      --> t : Space;  j : ℕ
      --> ⊢ (∫ (x : Space), inner ℝ x t ^ j ∂volume.withDensity fun x => ↑(F x).toNNReal) = ∫ (x : Space), inner ℝ x t ^ j ∂volume.withDensity fun x => ↑(-F x).toNNReal
      rw [integral_withDensity_eq_integral_smul m.real_toNNReal,integral_withDensity_eq_integral_smul n.real_toNNReal,← sub_eq_zero,
        ← integral_sub (P m (by fun_prop) (h t j).1) (P n (by fun_prop) (by simpa using (h t j).1.fun_neg))]
      --> ⊢ ∫ (a : Space), (F a).toNNReal • inner ℝ a t ^ j - (-F a).toNNReal • inner ℝ a t ^ j = 0
      simpa [NNReal.smul_def,← sub_mul] using (h t j).2)
  --> this : (volume.withDensity fun x => ↑(F x).toNNReal) = volume.withDensity fun x => ↑(-F x).toNNReal
  filter_upwards [(withDensity_eq_iff_of_sigmaFinite (by fun_prop) (by fun_prop)).1 this] with x h
  --> x : Space;  h : ↑(F x).toNNReal = ↑(-F x).toNNReal
  have := congrArg ENNReal.toReal h
  --> this : (↑(F x).toNNReal).toReal = (↑(-F x).toNNReal).toReal
  simp only [ENNReal.coe_toReal,coe_toNNReal'] at this
  --> this : max (F x) 0 = max (-F x) 0
  grind
def mo (a : Fin 3 → ℕ) (x : Space) := x 0^a 0*x 1^a 1*x 2^a 2
def dg (a : Fin 3 → ℕ) := a 0+a 1+a 2
def up (a : Fin 3 → ℕ) (i : Fin 3) := fun j => if j=i then a j+1 else a j
def dn (a : Fin 3 → ℕ) (i : Fin 3) := fun j => if j=i then a j-1 else a j
lemma mo_up (a i x) : mo (up a i) x=x i*mo a x := by fin_cases i <;> simp [mo,up] <;> ring
lemma dg_up (a i) : dg (up a i)=dg a+1 := by fin_cases i <;> simp [dg,up] <;> ring
lemma dg_dn (a i) (h : a i≠0) : dg (dn a i)+1=dg a := by fin_cases i <;> simp [dg,dn] at * <;> omega
def MM (k : ℝ) (j : ℤ) (a) (x : Space) := ‖x‖^j*mo a x*exp (-k*‖x‖)
lemma MMb {k} (h : 0<k) (j : ℤ) (a) (d : 0≤j+dg a) : BI (MM k j a) := by
  obtain ⟨n,e⟩ := Int.eq_ofNat_of_zero_le d
  --> n : ℕ;  e : j + ↑(dg a) = ↑n
  refine (BI.rad n h).mono (Measurable.aestronglyMeasurable (by unfold MM mo; fun_prop)) fun x => ?_
  --> x : Space  ⊢ |MM k j a x| ≤ ‖x‖ ^ n * rexp (-k * ‖x‖)
  have : |mo a x| ≤ ‖x‖^dg a := by
    simp only [mo,dg,abs_mul,abs_pow,pow_add]; /-> ⊢ |x.ofLp 0| ^ a 0 * |x.ofLp 1| ^ a 1 * |x.ofLp 2| ^ a 2 ≤ ‖x‖ ^ a 0 * ‖x‖ ^ a 1 * ‖x‖ ^ a 2 -/ gcongr <;> exact PiLp.norm_apply_le x _
  rw [MM,abs_mul,abs_mul,abs_exp,abs_of_nonneg (by positivity)]
  --> ⊢ ‖x‖ ^ j * |mo a x| * rexp (-k * ‖x‖) ≤ ‖x‖ ^ n * rexp (-k * ‖x‖)
  grw [this]; gcongr
  --> ⊢ ‖x‖ ^ j * ‖x‖ ^ dg a ≤ ‖x‖ ^ n
  rw [← zpow_natCast,← zpow_natCast,← e]
  --> ⊢ ‖x‖ ^ j * ‖x‖ ^ ↑(dg a) ≤ ‖x‖ ^ (j + ↑(dg a))
  by_cases z : ‖x‖=0
  --> z : ‖x‖ = 0
  · simp only [z,zero_zpow_eq]; /-> ⊢ ((if j = 0 then 1 else 0) * if ↑(dg a) = 0 then 1 else 0) ≤ if j + ↑(dg a) = 0 then 1 else 0 -/ split_ifs <;> first | omega | norm_num
  --> z : ¬‖x‖ = 0
  · rw [zpow_add₀ z]
lemma sqm (a b : ℝ) (x : Space) : a/√‖x‖*(b/√‖x‖)=a*b/‖x‖ := by rw [div_mul_div_comm,mul_self_sqrt (norm_nonneg _)]
lemma BI.l2 {f} (h : BI f) : MemLp (fun x => f x/√‖x‖) 2 := by
  refine (memLp_two_iff_integrable_sq (h.i.aemeasurable.div (by fun_prop)).aestronglyMeasurable).2 ?_
  --> ⊢ Integrable (fun x => (f / fun x => √‖x‖) x ^ 2) volume
  simpa only [Pi.div_apply,sq,sqm] using (h.mul h).d0
lemma total {k} (hk : 0<k) (f : Lp ℝ 2 (volume : Measure Space)) (h : ∀ a, ∫ x, f x*(MM k 0 a x/√‖x‖)=0) : f=0 := by
  let F (x : Space) := f x*(exp (-k*‖x‖)/√‖x‖)
  have I {g} (b : BI g) : Integrable fun x => f x*(g x/√‖x‖) := (Lp.memLp f).integrable_mul b.l2
  have K (t : Space) (n : ℕ) : ∀ a, Integrable (fun x => F x*inner ℝ x t^n*mo a x) ∧ ∫ x, F x*inner ℝ x t^n*mo a x=0 := by
    induction n with
    | zero =>
      --> ⊢ ∀ (a : Fin 3 → ℕ), Integrable (fun x => F x * inner ℝ x t ^ 0 * mo a x) volume ∧ ∫ (x : Space), F x * inner ℝ x t ^ 0 * mo a x = 0
      intro a
      --> a : Fin 3 → ℕ
      have this (x) : F x*inner ℝ x t^0*mo a x=f x*(MM k 0 a x/√‖x‖) := by simp [F,MM]; /-> ⊢ ↑↑f x * (rexp (-(k * ‖x‖)) / √‖x‖) * mo a x = ↑↑f x * (mo a x * rexp (-(k * ‖x‖)) / √‖x‖) -/ ring
      simp only [this]; /-> ⊢ Integrable (fun x => ↑↑f x * (MM k 0 a x / √‖x‖)) volume ∧ ∫ (x : Space), ↑↑f x * (MM k 0 a x / √‖x‖) = 0 -/ exact ⟨I (MMb hk _ _ (by omega)),h a⟩
    | succ n ih =>
      --> ih : ∀ (a : Fin 3 → ℕ), Integrable (fun x => F x * inner ℝ x t ^ n * mo a x) volume ∧ ∫ (x : Space), F x * inner ℝ x t ^ n * mo a x = 0
      --> ⊢ ∀ (a : Fin 3 → ℕ), Integrable (fun x => F x * inner ℝ x t ^ (n + 1) * mo a x) volume ∧ ∫ (x : Space), F x * inner ℝ x t ^ (n + 1) * mo a x = 0
      intro a
      --> a : Fin 3 → ℕ
      have this (x) : F x*inner ℝ x t^(n+1)*mo a x=∑ i, t i*(F x*inner ℝ x t^n*mo (up a i) x) := by
        rw [pow_succ]; generalize inner ℝ x t^n=z
        --> z : ℝ  ⊢ F x * (z * inner ℝ x t) * mo a x = ∑ i, t.ofLp i * (F x * z * mo (up a i) x)
        simp [mo_up,PiLp.inner_apply,Fin.sum_univ_three]; /-> ⊢ F x * (z * (t.ofLp 0 * x.ofLp 0 + t.ofLp 1 * x.ofLp 1 + t.ofLp 2 * x.ofLp 2)) * mo a x = t.ofLp 0 * (F x * z * (x.ofLp 0 * mo a x)) + t.ofLp 1 * (F x * z * (x.ofLp 1 * mo a x)) + t.ofLp 2 * (F x * z * (x.ofLp 2 * mo a x)) -/ ring
      simp only [this]
      --> ⊢ Integrable (fun x => ∑ x_1, t.ofLp x_1 * (F x * inner ℝ x t ^ n * mo (up a x_1) x)) volume ∧ ∫ (x : Space), ∑ x_1, t.ofLp x_1 * (F x * inner ℝ x t ^ n * mo (up a x_1) x) = 0
      have J (i) (_ : i∈univ) := (ih (up a i)).1.const_mul (t i)
      --> J : ∀ i ∈ univ, Integrable (fun x => t.ofLp i * (F x * inner ℝ x t ^ n * mo (up a i) x)) volume
      exact ⟨integrable_finset_sum _ J,by rw [integral_finset_sum _ J]; /-> ⊢ ∑ i, ∫ (a_1 : Space), t.ofLp i * (F a_1 * inner ℝ a_1 t ^ n * mo (up a i) a_1) ∂volume = 0 -/ simp [integral_const_mul,(ih _).2]⟩
  have m := (Lp.stronglyMeasurable f).measurable
  --> m : Measurable ↑↑f
  have := momzero (F:=F) (by fun_prop) (half_pos hk) ((I (BI.rad 0 (half_pos hk))).congr (.of_forall fun x => by
    --> x : Space
    --> ⊢ (fun x => ↑↑f x * (‖x‖ ^ 0 * rexp (-(k / 2) * ‖x‖) / √‖x‖)) x = (fun x => F x * rexp (k / 2 * ‖x‖)) x
    simp only [F]; rw [show -(k/2)*‖x‖= -k*‖x‖+k/2*‖x‖ by ring,exp_add]; ring)) (fun t n => by simpa [mo] using K t n 0)
  --> this : ∀ᵐ (x : Space), F x = 0
  rw [Lp.eq_zero_iff_ae_eq_zero]
  --> ⊢ ↑↑f =ᵐ[volume] 0
  filter_upwards [this,Measure.ae_ne volume 0] with x a b
  --> x : Space;  a : F x = 0;  b : x ≠ 0  ⊢ ↑↑f x = 0 x
  simpa [F,b] using a
end
end
section
open MeasureTheory Real Finset
noncomputable section
set_option synthInstance.maxHeartbeats 400000
def DM (k : ℝ) (F : ℤ → (Fin 3 → ℕ) → Space → ℝ) (i) (j : ℤ) (a : Fin 3 → ℕ) (x : Space) :=
  j*F (j-2) (up a i) x+a i*F j (dn a i) x+ -k*F (j-1) (up a i) x
lemma nsq (x : Space) : ‖x‖^2=x 0^2+x 1^2+x 2^2 := by simp [EuclideanSpace.norm_sq_eq,Fin.sum_univ_three]
lemma pdc (i j x) : PD (fun x => x j) i x (ee i j) := by
  simpa [PD] using ((hasDerivAt_id' (0:ℝ)).mul_const (ee i j))
lemma MMd (k i j a) {x : Space} (h : x≠0) : PD (MM k j a) i x (DM k (MM k) i j a x) := by
  have z := norm_ne_zero_iff.2 h
  --> z : ‖x‖ ≠ 0
  have r : PD (‖·‖) i x (x i/‖x‖) := by
    have := (((hasDerivAt_id' (0:ℝ)).smul_const (ee i)).const_add x).norm_sq.sqrt (by simpa)
    --> this : HasDerivAt (fun y => √(‖x + y • ee i‖ ^ 2)) (2 * inner ℝ (x + 0 • ee i) (1 • ee i) / (2 * √(‖x + 0 • ee i‖ ^ 2))) 0
    simpa [PD,ee,EuclideanSpace.inner_single_right,mul_div_mul_left] using this
  have m : PD (mo a) i x (a i*mo (dn a i) x) := by
    refine ((((pdc i 0 x).fun_pow (a 0)).fun_mul ((pdc i 1 x).fun_pow (a 1))).fun_mul ((pdc i 2 x).fun_pow (a 2))).congr_deriv ?_
    fin_cases i <;> simp [ee,mo,dn] <;> ring
  have p := (hasDerivAt_zpow j ‖x‖ (.inl z)).comp_of_eq 0 r (by simp)
  --> p : HasDerivAt ((fun x => x ^ j) ∘ fun t => (fun x => ‖x‖) (x + t • ee i)) (↑j * ‖x‖ ^ (j - 1) * (x.ofLp i / ‖x‖)) 0
  refine ((p.fun_mul m).fun_mul (r.const_mul (-k)).exp).congr_deriv ?_
  --> ⊢ (↑j * ‖x‖ ^ (j - 1) * (x.ofLp i / ‖x‖) * mo a (x + 0 • ee i) + ((fun x => x ^ j) ∘ fun t => (fun x => ‖x‖) (x + t • ee i)) 0 * (↑(a i) * mo (dn a i) x)) * rexp (-k * (fun x => ‖x‖) (x + 0 • ee i)) + ((fun x => x ^ j) ∘ fun t => (fun x => ‖x‖) (x + t • ee i)) 0 * mo a (x + 0 • ee i) * (rexp (-k * (fun x => ‖x‖) (x + 0 • ee i)) * (-k * (x.ofLp i / ‖x‖))) = DM k (MM k) i j a x
  simp [DM,MM,mo_up,zpow_sub₀ z]; /-> ⊢ (↑j * (‖x‖ ^ j / ‖x‖) * (x.ofLp i / ‖x‖) * mo a x + ‖x‖ ^ j * (↑(a i) * mo (dn a i) x)) * rexp (-(k * ‖x‖)) + -(‖x‖ ^ j * mo a x * (rexp (-(k * ‖x‖)) * (k * (x.ofLp i / ‖x‖)))) = ↑j * (‖x‖ ^ j / ‖x‖ ^ 2 * (x.ofLp i * mo a x) * rexp (-(k * ‖x‖))) + ↑(a i) * (‖x‖ ^ j * mo (dn a i) x * rexp (-(k * ‖x‖))) + -(k * (‖x‖ ^ j / ‖x‖ * (x.ofLp i * mo a x) * rexp (-(k * ‖x‖)))) -/ field_simp
lemma DMb (k) {F} (n : ℤ) (h : ∀ (j:ℤ) a, n≤j+dg a → BI (F j a)) (i) (j : ℤ) (a) (d : n+1≤j+dg a ∨ (n≤0 ∧ 0≤j)) : BI (DM k F i j a) := by
  have := dg_up a i
  --> this : dg (up a i) = dg a + 1
  refine BI.add (.add ?_ ?_) ((h _ _ (by omega)).sm _)
  --> ⊢ BI fun x => ↑j * F (j - 2) (up a i) x
  · by_cases z : j=0
    --> z : j = 0
    · simpa [z] using BI.zero
    --> z : ¬j = 0
    exact (h _ _ (by omega)).sm _
  --> ⊢ BI fun x => ↑(a i) * F j (dn a i) x
  · by_cases z : a i=0
    --> z : a i = 0
    · simpa [z] using BI.zero
    --> z : ¬a i = 0
    have := dg_dn a i z
    --> this : dg (dn a i) + 1 = dg a
    exact (h _ _ (by omega)).sm _
lemma mo_dn (a : Fin 3 → ℕ) (i) (x : Space) : a i*(x i*mo (dn a i) x)=a i*mo a x := by
  by_cases z : a i=0
  --> z : a i = 0
  · simp [z]
  --> z : ¬a i = 0
  rw [← mo_up]; congr 2; ext j; simp only [up,dn]; /-> j : Fin 3  ⊢ (if j = i then (if j = i then a j - 1 else a j) + 1 else if j = i then a j - 1 else a j) = a j -/ grind
def D2 (k : ℝ) (i) (j : ℤ) (a : Fin 3 → ℕ) (x : Space) :=
  j*((j-2)*MM k (j-3) (up (up a i) i) x+(2*a i+1)*MM k (j-1) a x)+(a i*dn a i i:ℕ)*MM k (j+1) (dn (dn a i) i) x
   + (-k*(2*j-1))*MM k (j-2) (up (up a i) i) x+(-k*(2*a i+1))*MM k j a x+k^2*MM k (j-1) (up (up a i) i) x
lemma MMd2 (k i j a) {x : Space} (h : x≠0) : PD (DM k (MM k) i j a) i x (D2 k i j a x/‖x‖) := by
  have z := norm_ne_zero_iff.2 h
  --> z : ‖x‖ ≠ 0
  refine ((((MMd k i _ _ h).const_mul _).fun_add ((MMd k i _ _ h).const_mul _)).fun_add ((MMd k i _ _ h).const_mul _)).congr_deriv ?_
  --> ⊢ ↑j * DM k (MM k) i (j - 2) (up a i) x + ↑(a i) * DM k (MM k) i j (dn a i) x + -k * DM k (MM k) i (j - 1) (up a i) x = D2 k i j a x / ‖x‖
  have e : dn (up a i) i=a := by ext j; simp only [up,dn]; /-> j : Fin 3  ⊢ (if j = i then (if j = i then a j + 1 else a j) - 1 else if j = i then a j + 1 else a j) = a j -/ grind
  have f : up a i i=a i+1 := by simp [up]
  simp only [DM,D2,MM,e,f,mo_up,zpow_sub₀ z,zpow_add₀ z]; push_cast
  linear_combination (norm:=(field_simp; ring)) (‖x‖^j*exp (-k*‖x‖)*(j/‖x‖^2-k/‖x‖))*mo_dn a i x
def GG : Submodule ℝ ((Space → ℝ)×(Fin 3 → Space → ℝ)) where
  carrier := {f | BI f.1 ∧ (∀ i, BI (f.2 i)) ∧ ∀ i, ∀ x≠0, PD f.1 i x (f.2 i x)}
  zero_mem' := ⟨.zero,fun _ => .zero,fun _ _ _ => hasDerivAt_const _ _⟩
  add_mem' := fun a b => ⟨a.1.add b.1,fun i => (a.2.1 i).add (b.2.1 i),fun i x h => (a.2.2 i x h).add (b.2.2 i x h)⟩
  smul_mem' := fun c _ a => ⟨a.1.sm c,fun i => (a.2.1 i).sm c,fun i x h => (a.2.2 i x h).const_mul c⟩
def GV := wform (fun f : GG => f.1.1) (‖·‖) (fun _ _ _ => rfl) (fun _ _ _ => rfl) fun f g => (f.2.1.mul g.2.1).d0
def GE' (k : ℝ) := (∑ i, wform (fun f : GG => f.1.2 i) (fun _ => 1) (fun _ _ _ => rfl) (fun _ _ _ => rfl) fun f g => ((f.2.2.1 i).mul (g.2.2.1 i)).i.div_const 1)+
  k^2•wform (fun f : GG => f.1.1) (fun _ => 1) (fun _ _ _ => rfl) (fun _ _ _ => rfl) fun f g => (f.2.1.mul g.2.1).i.div_const 1
lemma GVe (f g) : GV f g=∫ x, f.1.1 x*g.1.1 x/‖x‖ := rfl
lemma GEe (k f g) : GE' k f g=(∑ i, ∫ x, f.1.2 i x*g.1.2 i x)+k^2*∫ x, f.1.1 x*g.1.1 x := by simp [GE',wform]
def GM {k : ℝ} (h : 0<k) (p : ℕ×(Fin 3 → ℕ)) : GG := ⟨(MM k p.1 p.2,fun i => DM k (MM k) i p.1 p.2),
  MMb h _ _ (by omega),fun i => DMb k 0 (MMb h) _ _ _ (by omega),fun i x h => MMd _ _ _ _ h⟩
lemma GMt {k : ℝ} (h : 0<k) (j a u) : GE' k u (GM h (j,a))=GV u ((2*k*((j+dg a:ℕ)+1))•GM h (j,a)-
    (((j:ℝ)*(j+1+2*dg a))•GM h (j-1,a)+∑ i, ((a i*dn a i i:ℕ):ℝ)•GM h (j+1,dn (dn a i) i))) := by
  have b (i) : BI (D2 k i j a) := by
    have := dg_up a i; have := dg_up (up a i) i
    --> this✝ : dg (up a i) = dg a + 1;  this : dg (up (up a i) i) = dg (up a i) + 1
    refine BI.add (.add (.add (.add ?_ ?_) ?_) ?_) ?_
    --> ⊢ BI fun x => ↑↑j * ((↑↑j - 2) * MM k (↑j - 3) (up (up a i) i) x + (2 * ↑(a i) + 1) * MM k (↑j - 1) a x)
    · by_cases z : j=0
      --> z : j = 0
      · simpa [z] using BI.zero
      --> z : ¬j = 0
      exact (((MMb h _ _ (by omega)).sm _).add ((MMb h _ _ (by omega)).sm _)).sm _
    --> ⊢ BI fun x => ↑(a i * dn a i i) * MM k (↑j + 1) (dn (dn a i) i) x
    all_goals exact (MMb h _ _ (by omega)).sm _
  have I (i) := (u.2.1.mul (b i)).d0
  --> I : ∀ (i : Fin 3), Integrable (fun x => (↑u).1 x * D2 k i (↑j) a x / ‖x‖) volume
  have e (i) : ∫ x, u.1.2 i x*(GM h (j,a)).1.2 i x= -∫ x, u.1.1 x*D2 k i j a x/‖x‖ := by
    have m := (GM h (j,a)).2.2.1 i
    --> m : BI ((↑(GM h (j, a))).2 i)
    have J := ((u.2.2.1 i).mul m).i
    --> J : Integrable (fun x => (↑u).2 i x * (↑(GM h (j, a))).2 i x) volume
    rw [eq_neg_iff_add_eq_zero,← integral_add J (I i)]
    --> ⊢ ∫ (a_1 : Space), (↑u).2 i a_1 * (↑(GM h (j, a))).2 i a_1 + (↑u).1 a_1 * D2 k i (↑j) a a_1 / ‖a_1‖ = 0
    refine ibp0 i (u.2.1.mul m).i (J.add (I i)) fun x z => ?_
    --> x : Space;  z : x ≠ 0
    --> ⊢ PD (fun x => (↑u).1 x * (↑(GM h (j, a))).2 i x) i x ((↑u).2 i x * (↑(GM h (j, a))).2 i x + (↑u).1 x * D2 k i (↑j) a x / ‖x‖)
    rw [mul_div_assoc]; /-> ⊢ PD … i x ((↑u).2 i x * (↑(GM h (j, a))).2 i x + (↑u).1 x * (D2 k i (↑j) a x / ‖x‖)) -/ exact pdmul (u.2.2.2 i x z) (MMd2 k i j a z)
  simp only [GEe,e,GVe,sum_neg_distrib]
  --> ⊢ (-∑ x, ∫ (x_1 : Space), (↑u).1 x_1 * D2 k x (↑j) a x_1 / ‖x_1‖) + k ^ 2 * ∫ (x : Space), (↑u).1 x * (↑(GM h (j, a))).1 x = ∫ (x : Space), (↑u).1 x * (↑…).1 x / ‖x‖
  rw [← integral_finset_sum _ fun i _ => I i,← integral_const_mul,neg_add_eq_sub,← integral_sub ((u.2.1.mul (GM h _).2.1).i.const_mul _) (integrable_finset_sum _ fun i _ => I i)]
  --> ⊢ ∫ (a_1 : Space), k ^ 2 * ((↑u).1 a_1 * (↑(GM h (j, a))).1 a_1) - ∑ i, (↑u).1 a_1 * D2 k i (↑j) a a_1 / ‖a_1‖ = …
  refine integral_congr_ae ((Measure.ae_ne volume 0).mono fun x z => ?_)
  --> x : Space;  z : x ≠ 0  ⊢ (fun a_1 => …) x = (fun x => …) x
  have z := norm_ne_zero_iff.2 z
  --> z : ‖x‖ ≠ 0
  have : ((j:ℝ)*(j+1+2*dg a))*MM k (j-1:ℕ) a x=(j*(j+1+2*dg a))*MM k (j-1) a x := by cases j <;> simp
  simp [Fin.sum_univ_three,GM,this]
  simp only [D2,MM,mo_up,zpow_sub₀ z,zpow_add₀ z,dg]; push_cast
  linear_combination (norm:=(field_simp; ring)) (u.1.1 x*‖x‖^(j:ℤ)*mo a x*exp (-k*‖x‖)*(j*(j-2)/‖x‖^4-k*(2*j-1)/‖x‖^3+k^2/‖x‖^2))*nsq x
lemma hyd0 {k : ℝ} (h : 0<k) (N : ℕ) (u : GG) (o : ∀ p : ℕ×_, p.1+dg p.2<N → GV u (GM h p)=0) : 2*k*(N+1)*GV u u ≤ GE' k u u := by
  have T := triang (GE' k) GV (by intros; simp only [GEe,mul_comm]) (by intros; /-> ⊢ (GV a✝) b✝ = (GV b✝) a✝ -/ simp only [GVe,mul_comm])
    (by intros; simp only [GEe,← sq]; positivity) (by intros; simp only [GVe,← sq]; positivity) (GM h) (fun p => p.1+dg p.2)
    (fun n => 2*k*(n+1)) (fun a b c => by dsimp only; gcongr) (by intros; positivity) (by
      --> ⊢ ∀ (i : ℕ × (Fin 3 → ℕ)), ∃ p ∈ Submodule.span ℝ (GM h '' {j | j.1 + dg j.2 < i.1 + dg i.2}), ∀ (u : ↥GG), ((GE' k) u) (GM h i) = 2 * k * (↑(i.1 + dg i.2) + 1) * (GV u) (GM h i) + (GV u) p
      rintro ⟨j,a⟩
      --> j : ℕ;  a : Fin 3 → ℕ
      --> ⊢ ∃ p ∈ Submodule.span ℝ (GM h '' {j_1 | j_1.1 + dg j_1.2 < (j, a).1 + dg (j, a).2}), ∀ (u : ↥GG), ((GE' k) u) (GM h (j, a)) = 2 * k * (↑((j, a).1 + dg (j, a).2) + 1) * (GV u) (GM h (j, a)) + (GV u) p
      refine ⟨-(((j:ℝ)*(j+1+2*dg a))•GM h (j-1,a)+∑ i, ((a i*dn a i i:ℕ):ℝ)•GM h (j+1,dn (dn a i) i)),neg_mem (add_mem ?_ (sum_mem fun i _ => ?_)),fun u => by rw [GMt,map_sub,map_smul,map_neg]; /-> o : ∀ (p : ℕ × (Fin 3 → ℕ)), p.1 + dg p.2 < N → (GV u✝) (GM h p) = 0  ⊢ (2 * k * (↑(j + dg a) + 1)) • (GV u) (GM h (j, a)) - (GV u) ((↑j * (↑j + 1 + 2 * ↑(dg a))) • GM h (j - 1, a) + ∑ i, ↑(a i * dn a i i) • GM h (j + 1, dn (dn a i) i)) = … + -(GV u) ((↑j * (↑j + 1 + 2 * ↑(dg a))) • GM h (j - 1, a) + ∑ i, ↑(a i * dn a i i) • GM h (j + 1, dn (dn a i) i)) -/ rfl⟩
      --> ⊢ (↑j * (↑j + 1 + 2 * ↑(dg a))) • GM h (j - 1, a) ∈ …
      · by_cases z : j=0
        --> z : j = 0
        · simp [z]
        --> z : ¬j = 0
        exact Submodule.smul_mem _ _ (Submodule.subset_span ⟨_,by simp; omega,rfl⟩)
      --> i : Fin 3;  x✝ : i ∈ univ  ⊢ ↑(a i * dn a i i) • GM h (j + 1, dn (dn a i) i) ∈ …
      · by_cases z : a i*dn a i i=0
        --> z : a i * dn a i i = 0
        · rw [z]; /-> ⊢ ↑0 • GM h (j + 1, dn (dn a i) i) ∈ … -/ simp
        --> z : ¬a i * dn a i i = 0
        have := dg_dn a i (left_ne_zero_of_mul z); have := dg_dn _ i (right_ne_zero_of_mul z)
        --> this✝ : dg (dn a i) + 1 = dg a;  this : dg (dn (dn a i) i) + 1 = dg (dn a i)
        exact Submodule.smul_mem _ _ (Submodule.subset_span ⟨_,by simp; omega,rfl⟩)) N u o
  --> T : ∀ p ∈ Submodule.span ℝ (Set.range (GM h)), 2 * k * (↑N + 1) * (2 * (GV u) p - (GV p) p) ≤ ((GE' k) u) u
  let J : GG →ₗ[ℝ] Lp ℝ 2 (volume : Measure Space) :=
    { toFun := fun f => f.2.1.l2.toLp _
      map_add' := fun f g => by rw [← MemLp.toLp_add]; /-> f g : ↥GG  ⊢ MemLp.toLp (fun x => (↑(f + g)).1 x / √‖x‖) ⋯ = MemLp.toLp ((fun x => (↑f).1 x / √‖x‖) + fun x => (↑g).1 x / √‖x‖) ⋯ -/ exact MemLp.toLp_congr _ _ (.of_forall fun x => add_div _ _ _)
      map_smul' := fun c f => by rw [← MemLp.toLp_const_smul]; exact MemLp.toLp_congr _ _ (.of_forall fun x => mul_div_assoc _ _ _) }
  have Jc (f : GG) : J f=ᵐ[volume] fun x => f.1.1 x/√‖x‖ := f.2.1.l2.coeFn_toLp
  have Ji (f g) : GV f g=inner ℝ (J f) (J g) := by
    rw [GVe,L2.inner_def]; apply integral_congr_ae
    --> ⊢ (fun a => (↑f).1 a * (↑g).1 a / ‖a‖) =ᵐ[volume] fun a => inner ℝ (↑↑(J f) a) (↑↑(J g) a)
    filter_upwards [Jc f,Jc g] with x a b
    --> x : Space;  a : ↑↑(J f) x = (↑f).1 x / √‖x‖;  b : ↑↑(J g) x = (↑g).1 x / √‖x‖
    --> ⊢ (↑f).1 x * (↑g).1 x / ‖x‖ = inner ℝ (↑↑(J f) x) (↑↑(J g) x)
    simp [a,b,sqm,mul_comm]
  let S := (Submodule.span ℝ (Set.range (GM h))).map J
  have : S.topologicalClosure=⊤ := by
    rw [Submodule.topologicalClosure_eq_top_iff,Submodule.eq_bot_iff]
    --> ⊢ ∀ x ∈ Sᗮ, x = 0
    refine fun f hf => total h f fun a => Eq.trans ?_ (hf (J (GM h (0,a))) ⟨_,Submodule.subset_span ⟨_,rfl⟩,rfl⟩)
    --> f : ↥(Lp ℝ 2 volume);  hf : f ∈ Sᗮ;  a : Fin 3 → ℕ
    --> ⊢ ∫ (x : Space), ↑↑f x * (MM k 0 a x / √‖x‖) = inner ℝ (J (GM h (0, a))) f
    rw [L2.inner_def]; apply integral_congr_ae
    --> ⊢ (fun a_1 => ↑↑f a_1 * (MM k 0 a a_1 / √‖a_1‖)) =ᵐ[volume] fun a_1 => inner ℝ (↑↑(J (GM h (0, a))) a_1) (↑↑f a_1)
    filter_upwards [Jc (GM h (0,a))] with x a
    --> x : Space;  a : ↑↑(J (GM h (0, a✝))) x = (↑(GM h (0, a✝))).1 x / √‖x‖
    --> ⊢ ↑↑f x * (MM k 0 a✝ x / √‖x‖) = inner ℝ (↑↑(J (GM h (0, a✝))) x) (↑↑f x)
    rw [a]; /-> ⊢ ↑↑f x * (MM k 0 a✝ x / √‖x‖) = inner ℝ ((↑(GM h (0, a✝))).1 x / √‖x‖) (↑↑f x) -/ simp [GM]
  have m : J u∈S.topologicalClosure := by simp [this]
  have := closure_minimal (s:=(S:Set _)) (t:={p | 2*k*(N+1)*(2*inner ℝ (J u) p-inner ℝ p p) ≤ GE' k u u})
    (by rintro _ ⟨p,a,rfl⟩; simpa only [Ji,Set.mem_setOf_eq] using T p a) (isClosed_le (by fun_prop) (by fun_prop)) m
  --> this : J u ∈ {p | 2 * k * (↑N + 1) * (2 * inner ℝ (J u) p - inner ℝ p p) ≤ ((GE' k) u) u}
  simp only [Set.mem_setOf_eq,← Ji] at this; /-> this : 2 * k * (↑N + 1) * (2 * (GV u) u - (GV u) u) ≤ ((GE' k) u) u -/ linarith
def Cnt (N m : ℕ) := ∀ k : ℝ, 0<k → ∃ v : Fin m → GG, ∀ u, (∀ i, GV u (v i)=0) → 2*k*(N+1)*GV u u ≤ GE' k u u
lemma cnt1 : Cnt 1 1 := fun k h => ⟨fun _ => GM h (0,0),fun u o => hyd0 h 1 u fun p l => by
  --> ⊢ (GV u) (GM h p) = 0
  have : p=(0,0) := by
    unfold dg at l
    --> l : p.1 + (p.2 0 + p.2 1 + p.2 2) < 1
    ext i
    --> ⊢ p.1 = (0, 0).1
    · simp; /-> ⊢ p.1 = 0 -/ omega
    --> i : Fin 3  ⊢ p.2 i = (0, 0).2 i
    fin_cases i <;> simp <;> omega
  exact this ▸ o 0⟩
lemma cnt3 : Cnt 3 14 := fun k h => by
  --> ⊢ ∃ v, ∀ (u : ↥GG), (∀ (i : Fin 14), (GV u) (v i) = 0) → 2 * k * (↑3 + 1) * (GV u) u ≤ ((GE' k) u) u
  let L : Fin 14 → ℕ×(Fin 3 → ℕ) := ![(0,![2,0,0]),(0,![0,2,0]),(0,![0,0,2]),(0,![1,1,0]),(0,![1,0,1]),(0,![0,1,1]),(0,![1,0,0]),(0,![0,1,0]),(0,![0,0,1]),(1,![1,0,0]),(1,![0,1,0]),(1,![0,0,1]),(0,![0,0,0]),(1,![0,0,0])]
  refine ⟨fun i => GM h (L i),fun u o => hyd0 h 3 u ?_⟩
  --> u : ↥GG;  o : ∀ (i : Fin 14), (GV u) ((fun i => GM h (L i)) i) = 0
  --> ⊢ ∀ (p : ℕ × (Fin 3 → ℕ)), p.1 + dg p.2 < 3 → (GV u) (GM h p) = 0
  rintro ⟨j,a⟩ l
  --> j : ℕ;  a : Fin 3 → ℕ;  l : (j, a).1 + dg (j, a).2 < 3  ⊢ (GV u) (GM h (j, a)) = 0
  have K : ∀ j a b c : Fin 3, j.1+(a.1+b.1+c.1)<3 → (j.1,![a.1,b.1,c.1])=(2,![0,0,0]) ∨ ∃ i, (j.1,![a.1,b.1,c.1])=L i := by decide +kernel
  simp only [dg] at l
  --> l : j + (a 0 + a 1 + a 2) < 3
  rw [show a=![a 0,a 1,a 2] by ext i; /-> i : Fin 3  ⊢ a i = ![a 0, a 1, a 2] i -/ fin_cases i <;> rfl]
  --> ⊢ (GV u) (GM h (j, ![a 0, a 1, a 2])) = 0
  obtain e|⟨i,e⟩ := K ⟨j,by omega⟩ ⟨a 0,by omega⟩ ⟨a 1,by omega⟩ ⟨a 2,by omega⟩ l <;> rw [e]
  --> e : (↑⟨j, ⋯⟩, ![↑⟨a 0, ⋯⟩, ↑⟨a 1, ⋯⟩, ↑⟨a 2, ⋯⟩]) = (2, ![0, 0, 0])
  --> ⊢ (GV u) (GM h (2, ![0, 0, 0])) = 0
  · have : GV u (GM h (L 0)+GM h (L 1)+GM h (L 2))=0 := by simp only [map_add,o,add_zero]
    rw [← this,GVe,GVe]; congr 1; ext x; congr 2
    --> x : Space  ⊢ (↑(GM h (2, ![0, 0, 0]))).1 x = (↑(GM h (L 0) + GM h (L 1) + GM h (L 2))).1 x
    simp [GM,L,MM,mo,zpow_ofNat,nsq]; /-> ⊢ (x.ofLp 0 ^ 2 + x.ofLp 1 ^ 2 + x.ofLp 2 ^ 2) * rexp (-(k * ‖x‖)) = x.ofLp 0 ^ 2 * rexp (-(k * ‖x‖)) + x.ofLp 1 ^ 2 * rexp (-(k * ‖x‖)) + x.ofLp 2 ^ 2 * rexp (-(k * ‖x‖)) -/ ring
  --> i : Fin 14;  e : (↑⟨j, ⋯⟩, ![↑⟨a 0, ⋯⟩, ↑⟨a 1, ⋯⟩, ↑⟨a 2, ⋯⟩]) = L i  ⊢ (GV u) (GM h (L i)) = 0
  · exact o i
end
end
section
open MeasureTheory Real Finset
noncomputable section
def e1 (p P x : ℝ) := exp (-p*(x-P)^2)
def q2 (f : ℝ → ℝ) (m : ℝ) := (16*(f (m+1)+f (m-1))-f (m+2)-f (m-2)-30*f m)/24
def q4 (f : ℝ → ℝ) := (f 2+f (-2)-4*(f 1+f (-1))+6*f 0)/24
def Pol (f : ℝ → ℝ) := ∀ m x, f (x+m)=f m+(8*(f (m+1)-f (m-1))-f (m+2)+f (m-2))/12*x+q2 f m*x^2+(f (m+2)-f (m-2)-2*(f (m+1)-f (m-1)))/12*x^3+q4 f*x^4
def Ex (f : ℝ → ℝ) (m v : ℝ) := f m+q2 f m*v+3*q4 f*v^2
macro "pol" : tactic => `(tactic| (intro m x; simp only [Ex,q2,q4]; ring))
lemma gex {f p} (h : Pol f) (hp : 0<p) (P) : Integrable (fun x => f x*e1 p P x) ∧ ∫ x, f x*e1 p P x=√(π/p)*Ex f P (1/(2*p)) := by
  let g (n : ℕ) (x : ℝ) := x^n*exp (-p*x^2)
  have I (n) : Integrable (g n) := by
    simpa [g] using integrable_rpow_mul_exp_neg_mul_sq hp (s:=n) (by linarith [n.cast_nonneg (α:=ℝ)])
  have R (n : ℕ) : ∫ x, g (n+1) x=n/(2*p)*∫ x, g (n-1) x := by
    have := integral_eq_zero_of_hasDerivAt_of_integrable (f:=g n) (f':=fun x => n*g (n-1) x-2*p*g (n+1) x)
      (fun x => ((hasDerivAt_pow n x).fun_mul ((hasDerivAt_pow 2 x).const_mul (-p)).exp).congr_deriv (by simp [g]; /-> x : ℝ  ⊢ ↑n * x ^ (n - 1) * rexp (-(p * x ^ 2)) + -(x ^ n * (rexp (-(p * x ^ 2)) * (p * (2 * x)))) = ↑n * (x ^ (n - 1) * rexp (-(p * x ^ 2))) - 2 * p * (x ^ (n + 1) * rexp (-(p * x ^ 2))) -/ ring))
      (((I _).const_mul _).sub ((I _).const_mul _)) (I _)
    --> this : ∫ (x : ℝ), ↑n * g (n - 1) x - 2 * p * g (n + 1) x = 0
    rw [integral_sub ((I _).const_mul _) ((I _).const_mul _),integral_const_mul,integral_const_mul] at this
    --> this : (↑n * ∫ (a : ℝ), g (n - 1) a) - 2 * p * ∫ (a : ℝ), g (n + 1) a = 0
    field_simp; /-> ⊢ (∫ (x : ℝ), g (n + 1) x) * 2 * p = ↑n * ∫ (x : ℝ), g (n - 1) x -/ linarith
  have Z : ∫ x, g 0 x=√(π/p) := by simpa [g] using integral_gaussian p
  obtain ⟨a,b,e⟩ : ∃ a b, ∀ x, f (x+P)=f P+a*x+q2 f P*x^2+b*x^3+q4 f*x^4 := ⟨_,_,h P⟩
  have E (x) : f (x+P)*e1 p P (x+P)=∑ i : Fin 5, ![f P,a,q2 f P,b,q4 f] i*g i x := by
    simp [Fin.sum_univ_five,e,e1,g]; /-> ⊢ (f P + a * x + q2 f P * x ^ 2 + b * x ^ 3 + q4 f * x ^ 4) * rexp (-(p * x ^ 2)) = f P * rexp (-(p * x ^ 2)) + a * (x * rexp (-(p * x ^ 2))) + q2 f P * (x ^ 2 * rexp (-(p * x ^ 2))) + b * (x ^ 3 * rexp (-(p * x ^ 2))) + q4 f * (x ^ 4 * rexp (-(p * x ^ 2))) -/ ring
  constructor
  --> ⊢ Integrable (fun x => f x * e1 p P x) volume
  · have : Integrable fun x => f (x+P)*e1 p P (x+P) := by
      simp only [E]; /-> ⊢ Integrable (fun x => ∑ i, ![f P, a, q2 f P, b, q4 f] i * g (↑i) x) volume -/ exact integrable_finset_sum _ fun i _ => (I _).const_mul _
    simpa using this.comp_sub_right P
  --> ⊢ ∫ (x : ℝ), f x * e1 p P x = √(π / p) * Ex f P (1 / (2 * p))
  rw [← integral_add_right_eq_self _ P]; simp only [E]
  --> ⊢ ∫ (x : ℝ), ∑ i, ![f P, a, q2 f P, b, q4 f] i * g (↑i) x ∂volume = √(π / p) * Ex f P (1 / (2 * p))
  rw [integral_finset_sum _ fun i _ => (I _).const_mul _]
  --> ⊢ ∑ i, ∫ (a_1 : ℝ), ![f P, a, q2 f P, b, q4 f] i * g (↑i) a_1 = √(π / p) * Ex f P (1 / (2 * p))
  generalize √(π/p)=z at *
  --> z : ℝ;  Z : ∫ (x : ℝ), g 0 x = z
  --> ⊢ ∑ i, ∫ (a_1 : ℝ), ![f P, a, q2 f P, b, q4 f] i * g (↑i) a_1 = z * Ex f P (1 / (2 * p))
  simp [integral_const_mul,Fin.sum_univ_five,R,Z,Ex]; /-> ⊢ f P * z + q2 f P * (p⁻¹ * 2⁻¹ * z) + q4 f * (3 / (2 * p) * (p⁻¹ * 2⁻¹ * z)) = z * (f P + q2 f P * (p⁻¹ * 2⁻¹) + 3 * q4 f * (p⁻¹ * 2⁻¹) ^ 2) -/ ring
lemma gone {f p s} (h : Pol f) (hp : 0<p) (hs : 0<s) (P C) : ∫ x, f x*e1 p P x*e1 s C x=
    √(π/p)*√(1-s/(p+s))*e1 (p*(s/(p+s))) P C*Ex f (P+s/(p+s)*(C-P)) ((1-s/(p+s))/(2*p)) := by
  have E (x) : f x*e1 p P x*e1 s C x=e1 (p*(s/(p+s))) P C*(f x*e1 (p+s) (P+s/(p+s)*(C-P)) x) := by
    rw [mul_left_comm,mul_assoc]; simp only [e1,← exp_add]; congr 2; field_simp; /-> ⊢ (-(p * (x - P) ^ 2) + -(s * (x - C) ^ 2)) * (p + s) = -(p * s * (C - P) ^ 2) + -(x * (p + s) - (P * (p + s) + s * (C - P))) ^ 2 -/ ring
  simp only [E]
  --> ⊢ ∫ (x : ℝ), e1 (p * (s / (p + s))) P C * (f x * e1 (p + s) (P + s / (p + s) * (C - P)) x) = …
  rw [integral_const_mul,(gex h (by positivity) _).2,← sqrt_mul (by positivity),show π/p*(1-s/(p+s))=π/(p+s) by field_simp; ring,show (1-s/(p+s))/(2*p)=1/(2*(p+s)) by field_simp; /-> ⊢ p + s - s = p -/ ring]
  --> ⊢ e1 (p * (s / (p + s))) P C * (√(π / (p + s)) * Ex f (P + s / (p + s) * (C - P)) (1 / (2 * (p + s)))) = √(π / (p + s)) * e1 (p * (s / (p + s))) P C * Ex f (P + s / (p + s) * (C - P)) (1 / (2 * (p + s)))
  ring
def Two (f : ℝ → ℝ → ℝ) (p q P Q : ℝ) (h : ℝ → ℝ) := (∀ x, Pol (f x)) ∧ (∀ w v, Pol fun x => Ex (f x) (Q+w*(x-Q)) v) ∧
  ∀ s w v : ℝ, 0<s → w=s/(q+s) → v=q*s/(p*q+s*(p+q)) →
  Ex (fun x => Ex (f x) (Q+w*(x-Q)) ((1-w)/(2*q))) (P+v*(Q-P)) ((1-v)/(2*p))=h (v*(p+q)/q)
lemma gtwo {f p q P Q h s μ} (H : Two f p q P Q h) (hp : 0<p) (hq : 0<q) (hs : 0<s) (m : μ=p*q/(p+q)) :
    ∫ x, ∫ y, f x y*e1 q Q y*e1 s x y*e1 p P x=√(π/p)*√(π/q)*√(1-s/(μ+s))*e1 (μ*(s/(μ+s))) P Q*h (s/(μ+s)) := by
  simp only [integral_mul_const,gone (H.1 _) hq hs]
  --> ⊢ ∫ (x : ℝ), √(π / q) * √(1 - s / (q + s)) * e1 (q * (s / (q + s))) Q x * Ex (f x) (Q + s / (q + s) * (x - Q)) ((1 - s / (q + s)) / (2 * q)) * e1 p P x = …
  set w := s/(q+s) with hw
  --> ⊢ ∫ (x : ℝ), √(π / q) * √(1 - w) * e1 (q * w) Q x * Ex (f x) (Q + w * (x - Q)) ((1 - w) / (2 * q)) * e1 p P x = …
  trans √(π/q)*√(1-w)*∫ x, Ex (f x) (Q+w*(x-Q)) ((1-w)/(2*q))*e1 p P x*e1 (q*w) Q x
  --> ⊢ … = √(π / q) * √(1 - w) * ∫ (x : ℝ), Ex (f x) (Q + w * (x - Q)) ((1 - w) / (2 * q)) * e1 p P x * e1 (q * w) Q x
  · rw [← integral_const_mul]; congr 1; ext; /-> ⊢ √(π / q) * √(1 - w) * e1 (q * w) Q x✝ * Ex (f x✝) (Q + w * (x✝ - Q)) ((1 - w) / (2 * q)) * e1 p P x✝ = √(π / q) * √(1 - w) * (Ex (f x✝) (Q + w * (x✝ - Q)) ((1 - w) / (2 * q)) * e1 p P x✝ * e1 (q * w) Q x✝) -/ ring
  --> ⊢ √(π / q) * √(1 - w) * ∫ (x : ℝ), … * e1 p P x * e1 (q * w) Q x = …
  rw [gone (H.2.1 _ _) hp (by positivity),H.2.2 s w _ hs rfl (by rw [hw]; field_simp; /-> ⊢ q * p + s * (p + q) = (q + s) * p + q * s -/ ring)]
  --> ⊢ √(π / q) * √(1 - w) * (√(π / p) * √(1 - q * w / (p + q * w)) * e1 (p * (q * w / (p + q * w))) P Q * h (q * w / (p + q * w) * (p + q) / q)) = …
  have a : 1-s/(μ+s)=(1-w)*(1-q*w/(p+q*w)) := by rw [m,hw]; field_simp; /-> ⊢ (p * q + s * (p + q) - s * (p + q)) * (q + s) * (p * (q + s) + s * q) = (p * q + s * (p + q)) * (q + s - s) * (p * (q + s) + s * q - s * q) -/ ring
  have b : μ*(s/(μ+s))=p*(q*w/(p+q*w)) := by rw [m,hw]; field_simp; /-> ⊢ p * (q + s) + q * s = p * q + (p + q) * s -/ ring
  have c : s/(μ+s)=q*w/(p+q*w)*(p+q)/q := by rw [m,hw]; field_simp; /-> ⊢ p * (q + s) + s * q = p * q + s * (p + q) -/ ring
  rw [a,b,c,sqrt_mul (by rw [hw]; field_simp; linarith)]; /-> ⊢ … = √(π / p) * √(π / q) * (√(1 - w) * √(1 - q * w / (p + q * w))) * e1 (p * (q * w / (p + q * w))) P Q * h (q * w / (p + q * w) * (p + q) / q) -/ ring
lemma ker {X} [MeasurableSpace X] {ν : Measure X} [SFinite ν] {F d : X → ℝ} (mF : Measurable F) (md : Measurable d)
    (dp : ∀ᵐ x ∂ν, 0<d x) (I : Integrable (fun x => F x/d x) ν) {μ : ℝ} (hm : 0<μ) (h : ℝ → ℝ)
    (H : ∀ s, 0<s → ∫ x, F x*exp (-s*d x^2) ∂ν=√(1-s/(μ+s))^3*h (s/(μ+s))) :
    ∫ x, F x/d x ∂ν=2*√μ/√π*∫ t in (0:ℝ)..1, h (t^2) := by
  have K {d : ℝ} (h : 0<d) : ∫ t in Set.Ioi (0:ℝ), exp (-d^2*t^2)=√π/2/d := by
    rw [integral_gaussian_Ioi,sqrt_div pi_pos.le,sqrt_sq h.le]; /-> ⊢ √π / d / 2 = √π / 2 / d -/ ring
  have S := integral_integral_swap (μ:=ν) (ν:=volume.restrict (Set.Ioi (0:ℝ))) (f:=fun x t => F x*exp (-d x^2*t^2)) (by
    --> ⊢ Integrable (Function.uncurry fun x t => F x * rexp (-d x ^ 2 * t ^ 2)) (ν.prod (volume.restrict (Set.Ioi 0)))
    refine (integrable_prod_iff (Measurable.aestronglyMeasurable (by fun_prop))).2 ⟨dp.mono fun x h => ((integrable_exp_neg_mul_sq (pow_pos h 2)).const_mul (F x)).restrict,
      (I.norm.const_mul (√π/2)).congr (dp.mono fun x h => ?_)⟩
    --> H : ∀ (s : ℝ), 0 < s → ∫ (x : X), F x * rexp (-s * d x ^ 2) ∂ν = √(1 - s / (μ + s)) ^ 3 * h✝ (s / (μ + s))
    --> x : X;  h : 0 < d x
    --> ⊢ (fun x => √π / 2 * ‖F x / d x‖) x = (fun x => ∫ (y : ℝ) in Set.Ioi 0, ‖Function.uncurry (fun x t => F x * rexp (-d x ^ 2 * t ^ 2)) (x, y)‖) x
    simp only [Function.uncurry,norm_eq_abs,abs_mul,abs_exp,integral_const_mul,K h,abs_div,abs_of_pos h]; /-> ⊢ √π / 2 * (|F x| / d x) = |F x| * (√π / 2 / d x) -/ ring)
  --> S : ∫ (x : X), ∫ (y : ℝ) in Set.Ioi 0, F x * rexp (-d x ^ 2 * y ^ 2) ∂ν = ∫ (y : ℝ) in Set.Ioi 0, ∫ (x : X), F x * rexp (-d x ^ 2 * y ^ 2) ∂ν
  rw [integral_congr_ae (g:=fun x => √π/2*(F x/d x)) (dp.mono fun x h => by simp only [integral_const_mul,K h]; ring),integral_const_mul] at S
  --> S : √π / 2 * ∫ (a : X), F a / d a ∂ν = ∫ (y : ℝ) in Set.Ioi 0, ∫ (x : X), F x * rexp (-d x ^ 2 * y ^ 2) ∂ν
  let f (t : ℝ) := t/√(μ+t^2)
  have D (t) : HasDerivAt f (μ/√(μ+t^2)^3) t := by
    have p : 0<μ+t^2 := by positivity
    refine ((hasDerivAt_id' t).div (((hasDerivAt_pow 2 t).const_add μ).sqrt p.ne') (by positivity)).congr_deriv ?_
    --> ⊢ (1 * √(μ + t ^ 2) - t * (↑2 * t ^ (2 - 1) / (2 * √(μ + t ^ 2)))) / √(μ + t ^ 2) ^ 2 = μ / √(μ + t ^ 2) ^ 3
    norm_num; field_simp; rw [sq_sqrt p.le]; /-> ⊢ μ + t ^ 2 - t ^ 2 = μ -/ ring
  have f2 (t) : f t^2=t^2/(μ+t^2) := by rw [div_pow,sq_sqrt (by positivity)]
  have im : f '' Set.Ioi 0=Set.Ioo 0 1 := by
    ext y; constructor
    --> y : ℝ  ⊢ y ∈ f '' Set.Ioi 0 → y ∈ Set.Ioo 0 1
    · rintro ⟨t,(h:0<t),rfl⟩
      --> H : ∀ (s : ℝ), 0 < s → ∫ (x : X), F x * rexp (-s * d x ^ 2) ∂ν = √(1 - s / (μ + s)) ^ 3 * h✝ (s / (μ + s))
      --> t : ℝ;  h : 0 < t  ⊢ f t ∈ Set.Ioo 0 1
      exact ⟨by positivity,(div_lt_one (by positivity)).2 (lt_sqrt_of_sq_lt (by linarith))⟩
    --> y : ℝ  ⊢ y ∈ Set.Ioo 0 1 → y ∈ f '' Set.Ioi 0
    · rintro ⟨a,b⟩
      --> a : 0 < y;  b : y < 1
      have : 0<1-y^2 := by nlinarith
      refine ⟨√(μ*y^2/(1-y^2)),Set.mem_Ioi.2 (by positivity),(sq_eq_sq₀ (by positivity) a.le).1 ?_⟩
      --> ⊢ f √(μ * y ^ 2 / (1 - y ^ 2)) ^ 2 = y ^ 2
      rw [f2,sq_sqrt (by positivity)]; field_simp; /-> ⊢ 1 = 1 - y ^ 2 + y ^ 2 -/ ring
  have C := integral_image_eq_integral_abs_deriv_smul (measurableSet_Ioi (a:=0)) (fun t _ => (D t).hasDerivWithinAt)
    (strictMono_of_hasDerivAt_pos D fun t => by positivity).injective.injOn fun t => h (t^2)
  --> C : ∫ (x : ℝ) in f '' Set.Ioi 0, h (x ^ 2) = ∫ (x : ℝ) in Set.Ioi 0, |μ / √(μ + x ^ 2) ^ 3| • h (f x ^ 2)
  rw [intervalIntegral.integral_of_le zero_le_one,integral_Ioc_eq_integral_Ioo,← im,C]
  --> ⊢ ∫ (x : X), F x / d x ∂ν = 2 * √μ / √π * ∫ (x : ℝ) in Set.Ioi 0, |μ / √(μ + x ^ 2) ^ 3| • h (f x ^ 2)
  rw [setIntegral_congr_fun measurableSet_Ioi (g:=fun t => √μ*(|μ/√(μ+t^2)^3|•h (f t^2))) (fun t (p:0<t) => by
    --> t : ℝ;  p : 0 < t
    --> ⊢ ∫ (x : X), F x * rexp (-d x ^ 2 * t ^ 2) ∂ν = (fun t => √μ * |μ / √(μ + t ^ 2) ^ 3| • h (f t ^ 2)) t
    simp only [show ∀ x, -d x^2*t^2= -t^2*d x^2 from fun _ => by ring]
    --> ⊢ ∫ (x : X), F x * rexp (-t ^ 2 * d x ^ 2) ∂ν = √μ * |μ / √(μ + t ^ 2) ^ 3| • h (f t ^ 2)
    rw [H _ (by positivity),f2,show 1-t^2/(μ+t^2)=μ/(μ+t^2) by field_simp; ring,sqrt_div hm.le,abs_of_pos (by positivity),div_pow,pow_succ √μ,sq_sqrt hm.le,smul_eq_mul]; ring),integral_const_mul] at S
  --> S : √π / 2 * ∫ (a : X), F a / d a ∂ν = √μ * ∫ (a : ℝ) in Set.Ioi 0, |μ / √(μ + a ^ 2) ^ 3| • h (f a ^ 2) ∂volume
  rw [div_mul_eq_mul_div,mul_assoc,← S]; /-> ⊢ ∫ (x : X), F x / d x ∂ν = 2 * (√π / 2 * ∫ (a : X), F a / d a ∂ν) / √π -/ field_simp
def ga (p : ℝ) (P x : Space) := exp (-p*‖x-P‖^2)
lemma ga_e (p P x) : ga p P x=∏ k, e1 p (P k) (x k) := by simp [ga,e1,← exp_sum,EuclideanSpace.norm_sq_eq,mul_sum]
lemma fac3 (f : Fin 3 → ℝ → ℝ) : ∫ x : Space, ∏ k, f k (x k)=∏ k, ∫ x, f k x := by
  rw [← integral_fintype_prod_volume_eq_prod]
  exact ((PiLp.volume_preserving_toLp _).integral_comp (MeasurableEquiv.toLp 2 _).measurableEmbedding _).symm
def pg (f : Fin 3 → ℝ → ℝ) (p P) (x : Space) := (∏ k, f k (x k))*ga p P x
lemma pgS {f p} (h : ∀ k, Pol (f k)) (hp : 0<p) (P) : ∫ x, pg f p P x=√(π/p)^3*∏ k, Ex (f k) (P k) (1/(2*p)) := by
  simp only [pg,ga_e,← prod_mul_distrib]
  --> ⊢ ∫ (x : Space), ∏ x_1, f x_1 (x.ofLp x_1) * e1 p (P.ofLp x_1) (x.ofLp x_1) = √(π / p) ^ 3 * ∏ x, Ex (f x) (P.ofLp x) (1 / (2 * p))
  rw [fac3 fun k x => f k x*e1 p (P k) x]
  --> ⊢ ∏ k, ∫ (x : ℝ), f k x * e1 p (P.ofLp k) x = √(π / p) ^ 3 * ∏ x, Ex (f x) (P.ofLp x) (1 / (2 * p))
  simp [(gex (h _) hp _).2,prod_mul_distrib]
def BH (μ D : ℝ) (h : ℝ → ℝ) := 2*√μ/√π*∫ t in (0:ℝ)..1, h (t^2)*exp (-(μ*D)*t^2)
lemma pgV {f p P} (h : ∀ k, Pol (f k)) (c : ∀ k, Continuous (f k)) (hp : 0<p) (b : BI (pg f p P)) (C) :
    ∫ x, pg f p P x/‖x-C‖=√(π/p)^3*BH p (‖C-P‖^2) fun u => ∏ k, Ex (f k) (P k+u*(C k-P k)) ((1-u)/(2*p)) := by
  rw [ker (by unfold pg ga; fun_prop) (by fun_prop) ((Measure.ae_ne volume C).mono fun x h => by simpa [sub_eq_zero]) (b.dv C) hp
    (fun u => √(π/p)^3*((∏ k, Ex (f k) (P k+u*(C k-P k)) ((1-u)/(2*p)))*ga (p*u) P C))]
  --> ⊢ 2 * √p / √π * ∫ (t : ℝ) in 0..1, √(π / p) ^ 3 * ((∏ k, Ex (f k) (P.ofLp k + t ^ 2 * (C.ofLp k - P.ofLp k)) ((1 - t ^ 2) / (2 * p))) * ga (p * t ^ 2) P C) = …
  · rw [intervalIntegral.integral_const_mul,mul_left_comm,BH]; congr 3; ext t; unfold ga; congr 2; /-> t : ℝ  ⊢ -(p * t ^ 2) * ‖C - P‖ ^ 2 = -(p * ‖C - P‖ ^ 2) * t ^ 2 -/ ring
  --> ⊢ ∀ (s : ℝ), 0 < s → ∫ (x : Space), pg f p P x * rexp (-s * ‖x - C‖ ^ 2) = √(1 - s / (p + s)) ^ 3 * (√(π / p) ^ 3 * ((∏ k, Ex (f k) (P.ofLp k + s / (p + s) * (C.ofLp k - P.ofLp k)) ((1 - s / (p + s)) / (2 * p))) * ga (p * (s / (p + s))) P C))
  intro s hs
  --> s : ℝ;  hs : 0 < s
  change ∫ x, pg f p P x*ga s C x=_
  --> ⊢ ∫ (x : Space), pg f p P x * ga s C x = …
  simp only [pg,ga_e,← prod_mul_distrib]
  --> ⊢ ∫ (x : Space), ∏ x_1, f x_1 (x.ofLp x_1) * e1 p (P.ofLp x_1) (x.ofLp x_1) * e1 s (C.ofLp x_1) (x.ofLp x_1) = √(1 - s / (p + s)) ^ 3 * (√(π / p) ^ 3 * ∏ x, Ex (f x) (P.ofLp x + s / (p + s) * (C.ofLp x - P.ofLp x)) ((1 - s / (p + s)) / (2 * p)) * e1 (p * (s / (p + s))) (P.ofLp x) (C.ofLp x))
  rw [fac3 fun k x => f k x*e1 p (P k) x*e1 s (C k) x]
  --> ⊢ ∏ k, ∫ (x : ℝ), f k x * e1 p (P.ofLp k) x * e1 s (C.ofLp k) x = …
  simp only [gone (h _) hp hs,Fin.prod_univ_three]; ring
def pg2 (f : Fin 3 → ℝ → ℝ → ℝ) (p q P Q) (x : Space×Space) := (∏ k, f k (x.1 k) (x.2 k))*ga p P x.1*ga q Q x.2
lemma pgW {f p q} {P Q : Space} {h : Fin 3 → ℝ → ℝ} (H : ∀ k, Two (f k) p q (P k) (Q k) (h k)) (c : Measurable (pg2 f p q P Q)) (hp : 0<p) (hq : 0<q)
    (b : Integrable fun x => pg2 f p q P Q x/‖x.1-x.2‖) :
    ∫ x, pg2 f p q P Q x/‖x.1-x.2‖=√(π/p)^3*√(π/q)^3*BH (p*q/(p+q)) (‖Q-P‖^2) fun u => ∏ k, h k u := by
  have dp : ∀ᵐ x : Space×Space, 0<‖x.1-x.2‖ := (Measure.ae_prod_iff_ae_ae (measurableSet_lt (by fun_prop) (by fun_prop))).2
    (.of_forall fun x => (Measure.ae_ne volume x).mono fun y h => by simpa [sub_eq_zero] using h.symm)
  rw [ker c (by fun_prop) dp b (μ:=p*q/(p+q)) (by positivity) (fun u => √(π/p)^3*√(π/q)^3*((∏ k, h k u)*ga (p*q/(p+q)*u) P Q))]
  --> ⊢ 2 * √(p * q / (p + q)) / √π * ∫ (t : ℝ) in 0..1, √(π / p) ^ 3 * √(π / q) ^ 3 * ((∏ k, h k (t ^ 2)) * ga (p * q / (p + q) * t ^ 2) P Q) = …
  · rw [intervalIntegral.integral_const_mul,mul_left_comm,BH]; congr 3; ext t; unfold ga; congr 2; /-> t : ℝ  ⊢ -(p * q / (p + q) * t ^ 2) * ‖Q - P‖ ^ 2 = -(p * q / (p + q) * ‖Q - P‖ ^ 2) * t ^ 2 -/ ring
  --> ⊢ ∀ (s : ℝ), 0 < s → ∫ (x : Space × Space), pg2 f p q P Q x * rexp (-s * ‖x.1 - x.2‖ ^ 2) ∂volume = √(1 - s / (p * q / (p + q) + s)) ^ 3 * (√(π / p) ^ 3 * √(π / q) ^ 3 * ((∏ k, h k (s / (p * q / (p + q) + s))) * ga (p * q / (p + q) * (s / (p * q / (p + q) + s))) P Q))
  intro s hs
  --> s : ℝ;  hs : 0 < s
  have I : Integrable fun x => pg2 f p q P Q x*exp (-s*‖x.1-x.2‖^2) := by
    refine (b.bdd_mul (f:=fun x => ‖x.1-x.2‖*exp (-s*‖x.1-x.2‖^2)) (c:=1+1/s) (by fun_prop) (.of_forall fun x => ?_)).congr (dp.mono fun x h => by dsimp only; /-> H : ∀ (k : Fin 3), Two (f k) p q (P.ofLp k) (Q.ofLp k) (h✝ k);  x : Space × Space;  h : 0 < ‖x.1 - x.2‖  ⊢ ‖x.1 - x.2‖ * rexp (-s * ‖x.1 - x.2‖ ^ 2) * (pg2 f p q P Q x / ‖x.1 - x.2‖) = … -/ field_simp)
    --> x : Space × Space  ⊢ ‖‖x.1 - x.2‖ * rexp (-s * ‖x.1 - x.2‖ ^ 2)‖ ≤ 1 + 1 / s
    rw [norm_of_nonneg (by positivity),neg_mul,exp_neg,← div_eq_mul_inv,div_le_iff₀ (exp_pos _)]
    --> ⊢ ‖x.1 - x.2‖ ≤ (1 + 1 / s) * rexp (s * ‖x.1 - x.2‖ ^ 2)
    grw [← add_one_le_exp]
    --> ⊢ ‖x.1 - x.2‖ ≤ (1 + 1 / s) * (s * ‖x.1 - x.2‖ ^ 2 + 1)
    generalize ‖x.1-x.2‖=r
    --> r : ℝ  ⊢ r ≤ (1 + 1 / s) * (s * r ^ 2 + 1)
    field_simp; /-> ⊢ r * s ≤ (s + 1) * (r ^ 2 * s + 1) -/ nlinarith [sq_nonneg (s*r-1/2),mul_nonneg hs.le (sq_nonneg r)]
  refine (integral_prod _ I).trans ?_
  --> ⊢ ∫ (x : Space) (y : Space), pg2 f p q P Q (x, y) * rexp (-s * ‖(x, y).1 - (x, y).2‖ ^ 2) = …
  have E (x y : Space) : pg2 f p q P Q (x,y)*exp (-s*‖x-y‖^2)=∏ k, f k (x k) (y k)*e1 q (Q k) (y k)*e1 s (x k) (y k)*e1 p (P k) (x k) := by
    rw [norm_sub_rev,← ga]; simp only [pg2,ga_e,prod_mul_distrib]; /-> ⊢ (((∏ x_1, f x_1 (x.ofLp x_1) (y.ofLp x_1)) * ∏ x_1, e1 p (P.ofLp x_1) (x.ofLp x_1)) * ∏ x, e1 q (Q.ofLp x) (y.ofLp x)) * ∏ x_1, e1 s (x.ofLp x_1) (y.ofLp x_1) = (((∏ x_1, f x_1 (x.ofLp x_1) (y.ofLp x_1)) * ∏ x, e1 q (Q.ofLp x) (y.ofLp x)) * ∏ x_1, e1 s (x.ofLp x_1) (y.ofLp x_1)) * ∏ x_1, e1 p (P.ofLp x_1) (x.ofLp x_1) -/ ring
  simp only [E,fun x : Space => fac3 fun k y => f k (x k) y*e1 q (Q k) y*e1 s (x k) y*e1 p (P k) (x k)]
  --> ⊢ ∫ (x : Space), ∏ x_1, ∫ (x_2 : ℝ), f x_1 (x.ofLp x_1) x_2 * e1 q (Q.ofLp x_1) x_2 * e1 s (x.ofLp x_1) x_2 * e1 p (P.ofLp x_1) (x.ofLp x_1) = …
  rw [fac3 fun k x => ∫ y, f k x y*e1 q (Q k) y*e1 s x y*e1 p (P k) x]
  --> ⊢ ∏ k, ∫ (x : ℝ) (y : ℝ), f k x y * e1 q (Q.ofLp k) y * e1 s x y * e1 p (P.ofLp k) x = …
  simp only [gtwo (H _) hp hq hs rfl,ga_e,Fin.prod_univ_three]; ring
def bo (n : ℕ) (x : ℝ) := … (left out)
lemma BHs {ι} (s : Finset ι) (c : ι → ℝ) (n : ι → ℕ) {μ D h} (e : ∀ u, h u=∑ i∈s, c i*u^n i) : BH μ D h=2*√μ/√π*∑ i∈s, c i*bo (n i) (μ*D) := by
  simp only [BH,e,sum_mul,bo,← intervalIntegral.integral_const_mul (c _),pow_mul,mul_assoc]
  --> ⊢ 2 * √μ / √π * ∫ (t : ℝ) in 0..1, ∑ x ∈ s, c x * ((t ^ 2) ^ n x * rexp (-(μ * D) * t ^ 2)) = 2 * √μ / √π * ∑ x ∈ s, ∫ (x_1 : ℝ) in 0..1, c x * ((x_1 ^ 2) ^ n x * rexp (-(μ * D) * x_1 ^ 2))
  rw [intervalIntegral.integral_finset_sum fun _ _ => Continuous.intervalIntegrable (by fun_prop) _ _]
lemma borec (n : ℕ) (x) : (2*n+1)*bo n x-2*x*bo (n+1) x=exp (-x) := by
  simp only [bo,← intervalIntegral.integral_const_mul]
  rw [← intervalIntegral.integral_sub,intervalIntegral.integral_eq_sub_of_hasDerivAt (f:=fun t => t^(2*n+1)*exp (-x*t^2))]
  · simp
  · exact fun t _ => ((hasDerivAt_pow _ t).fun_mul ((hasDerivAt_pow 2 t).const_mul (-x)).exp).congr_deriv (by simp; ring)
  all_goals exact Continuous.intervalIntegrable (by fun_prop) _ _
def kR (μ D : ℝ) := 2*√μ/√π*((D+1/(2*μ))*bo 0 (μ*D)+exp (-(μ*D))/(2*μ))
lemma BHr {μ} (h : 0<μ) (P Q : Space) : ∑ k, BH μ (‖Q-P‖^2) (fun u => (1-u)^2*(Q k-P k)^2+(1-u)/(2*μ))=kR μ (‖Q-P‖^2) := by
  have e (D d) := BHs (μ:=μ) (D:=D) (h:=fun u => (1-u)^2*d+(1-u)/(2*μ)) univ ![d+1/(2*μ),-2*d-1/(2*μ),d] Fin.val (by intro u; simp [Fin.sum_univ_three]; /-> D d u : ℝ  ⊢ (1 - u) ^ 2 * d + (1 - u) / (2 * μ) = d + μ⁻¹ * 2⁻¹ + (-(2 * d) - μ⁻¹ * 2⁻¹) * u + d * u ^ 2 -/ ring)
  --> e : ∀ (D d : ℝ), (BH μ D fun u => (1 - u) ^ 2 * d + (1 - u) / (2 * μ)) = 2 * √μ / √π * ∑ i, ![d + 1 / (2 * μ), -2 * d - 1 / (2 * μ), d] i * bo (↑i) (μ * D)
  have n : (Q 0-P 0)^2=‖Q-P‖^2-(Q 1-P 1)^2-(Q 2-P 2)^2 := by simp [EuclideanSpace.norm_sq_eq,Fin.sum_univ_three]; /-> ⊢ (Q.ofLp 0 - P.ofLp 0) ^ 2 = (Q.ofLp 0 - P.ofLp 0) ^ 2 + (Q.ofLp 1 - P.ofLp 1) ^ 2 + (Q.ofLp 2 - P.ofLp 2) ^ 2 - (Q.ofLp 1 - P.ofLp 1) ^ 2 - (Q.ofLp 2 - P.ofLp 2) ^ 2 -/ ring
  generalize ‖Q-P‖^2=D at *
  --> D : ℝ;  n : (Q.ofLp 0 - P.ofLp 0) ^ 2 = D - (Q.ofLp 1 - P.ofLp 1) ^ 2 - (Q.ofLp 2 - P.ofLp 2) ^ 2
  --> ⊢ (∑ k, BH μ D fun u => (1 - u) ^ 2 * (Q.ofLp k - P.ofLp k) ^ 2 + (1 - u) / (2 * μ)) = kR μ D
  simp only [e]; simp [Fin.sum_univ_three,n,kR]
  linear_combination (norm:=(norm_num; field_simp; ring)) √μ/√π/μ*(2*borec 0 (μ*D)-borec 1 (μ*D))
def Tame (f : Space → ℝ) := ∀ p P, 0<p → BI fun x => f x*ga p P x
lemma Tame.lin {f : Space → ℝ} (c : Continuous f) (h : ∀ x, |f x| ≤ ‖x‖+1) : Tame f := fun p P hp => by
  --> ⊢ BI fun x => f x * ga p P x
  refine ((BI.rad 0 one_pos).sm (exp (2*‖P‖+1/p))).mono (by unfold ga; fun_prop) fun x => ?_
  --> x : Space  ⊢ |f x * ga p P x| ≤ rexp (2 * ‖P‖ + 1 / p) * (‖x‖ ^ 0 * rexp (-1 * ‖x‖))
  rw [abs_mul,ga,abs_exp]; grw [h,add_one_le_exp]
  --> ⊢ rexp ‖x‖ * rexp (-p * ‖x - P‖ ^ 2) ≤ rexp (2 * ‖P‖ + 1 / p) * (‖x‖ ^ 0 * rexp (-1 * ‖x‖))
  simp only [pow_zero,one_mul,← exp_add,exp_le_exp]
  --> ⊢ ‖x‖ + -p * ‖x - P‖ ^ 2 ≤ 2 * ‖P‖ + 1 / p + -1 * ‖x‖
  have : 2*‖x-P‖ ≤ p*‖x-P‖^2+1/p := by field_simp; /-> ⊢ 2 * ‖x - P‖ * p ≤ ‖x - P‖ ^ 2 * p ^ 2 + 1 -/ nlinarith [sq_nonneg (p*‖x-P‖-1)]
  linarith [norm_sub_norm_le x P]
lemma gab {p} (h : 0<p) (P) : BI (ga p P) := by simpa using Tame.lin (f:=fun _ => 1) (by fun_prop) (by simp) p P h
lemma Tame.c (c) : Tame fun _ => c := fun _ P h => (gab h P).sm c
lemma Tame.x (k) : Tame fun x => x k := .lin (by fun_prop) fun x => (PiLp.norm_apply_le x k).trans (by simp)
lemma Tame.add {f g} (a : Tame f) (b : Tame g) : Tame fun x => f x+g x := fun p P h => by simpa only [add_mul] using (a p P h).add (b p P h)
lemma Tame.mul {f g} (a : Tame f) (b : Tame g) : Tame fun x => f x*g x := fun p P h => by
  --> ⊢ BI fun x => (fun x => f x * g x) x * ga p P x
  convert (a _ P (half_pos h)).mul (b _ P (half_pos h)) using 2
  --> ⊢ (fun x => f x * g x) x✝ * ga p P x✝ = f x✝ * ga (p / 2) P x✝ * (g x✝ * ga (p / 2) P x✝)
  rw [mul_mul_mul_comm]; simp only [ga,← exp_add]; congr 2; /-> ⊢ -p * ‖x✝ - P‖ ^ 2 = -(p / 2) * ‖x✝ - P‖ ^ 2 + -(p / 2) * ‖x✝ - P‖ ^ 2 -/ ring
lemma Tame.sub {f g} (a : Tame f) (b : Tame g) : Tame fun x => f x-g x := by simpa [sub_eq_add_neg] using a.add ((Tame.c (-1)).mul b)
lemma Tame.pow {f} (a : Tame f) (n : ℕ) : Tame fun x => f x^n := by
  induction n with
  --> ⊢ Tame fun x => f x ^ 0
  | zero => simpa using Tame.c 1
  --> h : Tame fun x => f x ^ n  ⊢ Tame fun x => f x ^ (n + 1)
  | succ n h => simpa only [pow_succ] using h.mul a
macro "tame" : tactic => `(tactic| with_reducible repeat' first | exact Tame.c _ | exact Tame.x _ | apply Tame.add | apply Tame.sub | apply Tame.mul | apply Tame.pow)
lemma rsum (a : ℝ) (x y : Space) : a*‖x-y‖=∑ k, (x k-y k)^2*a/‖x-y‖ := by
  have : ∑ k, (x k-y k)^2=‖x-y‖^2 := by simp [EuclideanSpace.norm_sq_eq]
  rw [← sum_div,← sum_mul,this]; /-> ⊢ a * ‖x - y‖ = ‖x - y‖ ^ 2 * a / ‖x - y‖ -/ field_simp
lemma gaS {p} (h : 0<p) (P) : ∫ x, ga p P x=√(π/p)^3 := by
  have := pgS (f:=fun _ _ => 1) (fun _ => by pol) h P
  norm_num [pg,Ex,q2,q4] at this; exact this
lemma gaV {p} (h : 0<p) (P C) : ∫ x, ga p P x/‖x-C‖=√(π/p)^3*(2*√p/√π*bo 0 (p*‖C-P‖^2)) := by
  have := pgV (f:=fun _ _ => 1) (fun _ => by pol) (by fun_prop) h (Tame.c _ p P h) C
  --> this : ∫ (x : Space), pg (fun x x_1 => 1) p P x / ‖x - C‖ = √(π / p) ^ 3 * BH p (‖C - P‖ ^ 2) fun u => ∏ k, Ex (fun x => 1) (P.ofLp k + u * (C.ofLp k - P.ofLp k)) ((1 - u) / (2 * p))
  norm_num [pg,Ex,q2,q4,BH,bo] at this ⊢; /-> this : ∫ (x : Space), ga p P x / ‖x - C‖ = √(π / p) ^ 3 * (2 * √p / √π * ∫ (t : ℝ) in 0..1, rexp (-(p * ‖C - P‖ ^ 2 * t ^ 2)))  ⊢ ∫ (x : Space), ga p P x / ‖x - C‖ = √(π / p) ^ 3 * (2 * √p / √π * ∫ (t : ℝ) in 0..1, rexp (-(p * ‖C - P‖ ^ 2 * t ^ 2))) -/ exact this
lemma gaR {p} (h : 0<p) (P C) : Integrable (fun x => ga p P x*‖x-C‖) ∧ ∫ x, ga p P x*‖x-C‖=√(π/p)^3*kR p (‖C-P‖^2) := by
  have b (k) := (show Tame fun x => (x k-C k)^2 by tame) p P h
  --> b : ∀ (k : Fin 3), BI fun x => (fun x => (x.ofLp k - C.ofLp k) ^ 2) x * ga p P x
  simp only [rsum]
  --> ⊢ Integrable (fun x => ∑ x_1, (x.ofLp x_1 - C.ofLp x_1) ^ 2 * ga p P x / ‖x - C‖) volume ∧ ∫ (x : Space), ∑ x_1, (x.ofLp x_1 - C.ofLp x_1) ^ 2 * ga p P x / ‖x - C‖ = √(π / p) ^ 3 * kR p (‖C - P‖ ^ 2)
  refine ⟨integrable_finset_sum _ fun k _ => (b k).dv C,?_⟩
  --> ⊢ ∫ (x : Space), ∑ x_1, (x.ofLp x_1 - C.ofLp x_1) ^ 2 * ga p P x / ‖x - C‖ = √(π / p) ^ 3 * kR p (‖C - P‖ ^ 2)
  rw [integral_finset_sum _ fun k _ => (b k).dv C,← BHr h,mul_sum]
  --> ⊢ ∑ i, ∫ (a : Space), (fun x => (x.ofLp i - C.ofLp i) ^ 2) a * ga p P a / ‖a - C‖ = ∑ i, √(π / p) ^ 3 * BH p (‖C - P‖ ^ 2) fun u => (1 - u) ^ 2 * (C.ofLp i - P.ofLp i) ^ 2 + (1 - u) / (2 * p)
  refine sum_congr rfl fun k _ => ?_
  --> k : Fin 3;  x✝ : k ∈ univ
  --> ⊢ ∫ (a : Space), (fun x => (x.ofLp k - C.ofLp k) ^ 2) a * ga p P a / ‖a - C‖ = √(π / p) ^ 3 * BH p (‖C - P‖ ^ 2) fun u => (1 - u) ^ 2 * (C.ofLp k - P.ofLp k) ^ 2 + (1 - u) / (2 * p)
  let f (j) (x : ℝ) := if j=k then (x-C k)^2 else 1
  have e : pg f p P=fun x => (x k-C k)^2*ga p P x := by ext; /-> ⊢ pg f p P x✝ = (x✝.ofLp k - C.ofLp k) ^ 2 * ga p P x✝ -/ simp [pg,f]
  have E (j m v) : Ex (f j) m v=if j=k then (m-C k)^2+v else 1 := by simp only [f,Ex,q2,q4]; split_ifs <;> ring
  have := pgV (f:=f) (fun j => by unfold f; split_ifs <;> pol) (fun j => by unfold f; split_ifs <;> fun_prop) h (e ▸ b k) C
  --> this : ∫ (x : Space), pg f p P x / ‖x - C‖ = √(π / p) ^ 3 * BH p (‖C - P‖ ^ 2) fun u => ∏ k, Ex (f k) (P.ofLp k + u * (C.ofLp k - P.ofLp k)) ((1 - u) / (2 * p))
  rw [e] at this; rw [this]; congr 2; ext u; simp [E]; /-> this : ∫ (x : Space), (fun x => (x.ofLp k - C.ofLp k) ^ 2 * ga p P x) x / ‖x - C‖ = …;  u : ℝ  ⊢ (P.ofLp k + u * (C.ofLp k - P.ofLp k) - C.ofLp k) ^ 2 = (1 - u) ^ 2 * (C.ofLp k - P.ofLp k) ^ 2 -/ ring
lemma gaRR {p q} (h : 0<p) (hq : 0<q) (P Q) : Integrable (fun x : Space×Space => ga p P x.1*ga q Q x.2*‖x.1-x.2‖) ∧
    ∫ x : Space×Space, ga p P x.1*ga q Q x.2*‖x.1-x.2‖=√(π/p)^3*√(π/q)^3*kR (p*q/(p+q)) (‖Q-P‖^2) := by
  have b (k) : Integrable fun x : Space×Space => (x.1 k-x.2 k)^2*(ga p P x.1*ga q Q x.2)/‖x.1-x.2‖ := by
    have I (i j) := ((Tame.x k).pow i p P h).d2 ((Tame.x k).pow j q Q hq)
    --> I : ∀ (i j : ℕ), Integrable (fun x => (fun x => x.ofLp k ^ i) x.1 * ga p P x.1 * ((fun x => x.ofLp k ^ j) x.2 * ga q Q x.2) / ‖x.1 - x.2‖) volume
    exact (((I 2 0).add (I 0 2)).sub ((I 1 1).const_mul 2)).congr (.of_forall fun x => by simp; /-> x : Space × Space  ⊢ x.1.ofLp k ^ 2 * ga p P x.1 * ga q Q x.2 / ‖x.1 - x.2‖ + ga p P x.1 * (x.2.ofLp k ^ 2 * ga q Q x.2) / ‖x.1 - x.2‖ - 2 * (x.1.ofLp k * ga p P x.1 * (x.2.ofLp k * ga q Q x.2) / ‖x.1 - x.2‖) = … -/ ring)
  simp only [rsum]
  --> ⊢ Integrable (fun x => ∑ x_1, (x.1.ofLp x_1 - x.2.ofLp x_1) ^ 2 * (ga p P x.1 * ga q Q x.2) / ‖x.1 - x.2‖) volume ∧ ∫ (x : Space × Space), ∑ x_1, (x.1.ofLp x_1 - x.2.ofLp x_1) ^ 2 * (ga p P x.1 * ga q Q x.2) / ‖x.1 - x.2‖ = …
  refine ⟨integrable_finset_sum _ fun k _ => b k,?_⟩
  --> ⊢ ∫ (x : Space × Space), ∑ x_1, (x.1.ofLp x_1 - x.2.ofLp x_1) ^ 2 * (ga p P x.1 * ga q Q x.2) / ‖x.1 - x.2‖ = √(π / p) ^ 3 * √(π / q) ^ 3 * kR (p * q / (p + q)) (‖Q - P‖ ^ 2)
  rw [integral_finset_sum _ fun k _ => b k,← BHr (by positivity),mul_sum]
  --> ⊢ ∑ i, ∫ (a : Space × Space), (a.1.ofLp i - a.2.ofLp i) ^ 2 * (ga p P a.1 * ga q Q a.2) / ‖a.1 - a.2‖ = ∑ i, √(π / p) ^ 3 * √(π / q) ^ 3 * BH (p * q / (p + q)) (‖Q - P‖ ^ 2) fun u => (1 - u) ^ 2 * (Q.ofLp i - P.ofLp i) ^ 2 + (1 - u) / (2 * (p * q / (p + q)))
  refine sum_congr rfl fun k _ => ?_
  --> k : Fin 3;  x✝ : k ∈ univ
  --> ⊢ ∫ (a : Space × Space), (a.1.ofLp k - a.2.ofLp k) ^ 2 * (ga p P a.1 * ga q Q a.2) / ‖a.1 - a.2‖ = √(π / p) ^ 3 * √(π / q) ^ 3 * BH (p * q / (p + q)) (‖Q - P‖ ^ 2) fun u => (1 - u) ^ 2 * (Q.ofLp k - P.ofLp k) ^ 2 + (1 - u) / (2 * (p * q / (p + q)))
  let f (j) (x y : ℝ) := if j=k then (x-y)^2 else 1
  have e : pg2 f p q P Q=fun x => (x.1 k-x.2 k)^2*(ga p P x.1*ga q Q x.2) := by ext; /-> x✝ : Space × Space  ⊢ pg2 f p q P Q x✝ = (x✝.1.ofLp k - x✝.2.ofLp k) ^ 2 * (ga p P x✝.1 * ga q Q x✝.2) -/ simp [pg2,f,mul_assoc]
  have := pgW (f:=f) (P:=P) (Q:=Q) (h:=fun j u => if j=k then (1-u)^2*(Q j-P j)^2+(1-u)/(2*(p*q/(p+q))) else 1) (fun j => by
    --> j : Fin 3
    --> ⊢ Two (f j) p q (P.ofLp j) (Q.ofLp j) fun u => if j = k then (1 - u) ^ 2 * (Q.ofLp j - P.ofLp j) ^ 2 + (1 - u) / (2 * (p * q / (p + q))) else 1
    unfold f; split_ifs <;> refine ⟨fun _ => by pol,fun _ _ => by pol,fun s w v hs a b => ?_⟩
    --> h✝ : j = k;  s w v : ℝ;  hs : 0 < s;  a : w = s / (q + s);  b : v = q * s / (p * q + s * (p + q))
    --> ⊢ Ex (fun x => Ex ((fun x y => (x - y) ^ 2) x) (Q.ofLp j + w * (x - Q.ofLp j)) ((1 - w) / (2 * q))) (P.ofLp j + v * (Q.ofLp j - P.ofLp j)) ((1 - v) / (2 * p)) = (fun u => …) (v * (p + q) / q)
    · trans (1-w)^2*((1-v)^2*(Q j-P j)^2+(1-v)/(2*p))+(1-w)/(2*q)
      --> ⊢ … = (1 - w) ^ 2 * ((1 - v) ^ 2 * (Q.ofLp j - P.ofLp j) ^ 2 + (1 - v) / (2 * p)) + (1 - w) / (2 * q)
      · simp only [Ex,q2,q4]; ring
      --> ⊢ (1 - w) ^ 2 * ((1 - v) ^ 2 * (Q.ofLp j - P.ofLp j) ^ 2 + (1 - v) / (2 * p)) + (1 - w) / (2 * q) = …
      subst a b; field_simp; ring
    --> h✝ : ¬j = k;  s w v : ℝ;  hs : 0 < s;  a : w = s / (q + s);  b : v = q * s / (p * q + s * (p + q))
    --> ⊢ Ex (fun x => Ex ((fun x y => 1) x) (Q.ofLp j + w * (x - Q.ofLp j)) ((1 - w) / (2 * q))) (P.ofLp j + v * (Q.ofLp j - P.ofLp j)) ((1 - v) / (2 * p)) = (fun u => 1) (v * (p + q) / q)
    · simp only [Ex,q2,q4]; ring) (by rw [e]; unfold ga; fun_prop) h hq (by rw [e]; /-> ⊢ Integrable (fun x => (fun x => (x.1.ofLp k - x.2.ofLp k) ^ 2 * (ga p P x.1 * ga q Q x.2)) x / ‖x.1 - x.2‖) volume -/ exact b k)
  --> this : ∫ (x : Space × Space), pg2 f p q P Q x / ‖x.1 - x.2‖ = √(π / p) ^ 3 * √(π / q) ^ 3 * BH (p * q / (p + q)) (‖Q - P‖ ^ 2) fun u => ∏ k_1, if k_1 = k then (1 - u) ^ 2 * (Q.ofLp k_1 - P.ofLp k_1) ^ 2 + (1 - u) / (2 * (p * q / (p + q))) else 1
  simpa [e] using this
def mW (i j : ℕ) (p q : ℝ) (k : ℕ) : ℝ :=
  if i=0 ∧ j=0 then (if k=0 then 1 else 0) else
  if i=1 ∧ j=1 then (if k=1 then 1/(2*(p+q)) else 0) else
  if i=2 ∧ j=0 then (if k=0 then 1/(2*p) else if k=1 then -q/(2*p*(p+q)) else 0) else
  if i=0 ∧ j=2 then (if k=0 then 1/(2*q) else if k=1 then -p/(2*q*(p+q)) else 0) else
  if i=2 ∧ j=2 then (if k=0 then 1/(4*p*q) else if k=1 then -1/(4*p*q) else 3/(4*(p+q)^2)) else 0
lemma twoW {i j : ℕ} {p q} (a : i≤2) (b : j≤2) (hp : 0<p) (hq : 0<q) : Two (fun x y => x^i*y^j) p q 0 0 fun u => ∑ k∈range 3, mW i j p q k*u^k := by
  have E (c m v : ℝ) : Ex (fun y => c*y^j) m v=c*(m^j+(j/2:ℕ)*v) := by interval_cases j <;> norm_num [Ex,q2,q4] <;> first | ring1 | (left; ring1) | (ring_nf; simp)
  refine ⟨fun _ => by interval_cases j <;> pol,fun _ _ => ?_,fun s w v hs c d => ?_⟩
  --> ⊢ Pol fun x => Ex ((fun x y => x ^ i * y ^ j) x) (0 + x✝¹ * (x - 0)) x✝
  · simp only [E]; /-> ⊢ Pol fun x => x ^ i * ((0 + x✝¹ * (x - 0)) ^ j + ↑(j / 2) * x✝) -/ interval_cases i <;> interval_cases j <;> pol
  --> s w v : ℝ;  hs : 0 < s;  c : w = s / (q + s);  d : v = q * s / (p * q + s * (p + q))
  --> ⊢ Ex (fun x => Ex ((fun x y => x ^ i * y ^ j) x) (0 + w * (x - 0)) ((1 - w) / (2 * q))) (0 + v * (0 - 0)) ((1 - v) / (2 * p)) = (fun u => ∑ k ∈ range 3, mW i j p q k * u ^ k) (v * (p + q) / q)
  simp only [E]; subst c d
  --> ⊢ Ex (fun x => x ^ i * ((0 + s / (q + s) * (x - 0)) ^ j + ↑(j / 2) * ((1 - s / (q + s)) / (2 * q)))) (0 + q * s / (p * q + s * (p + q)) * (0 - 0)) ((1 - q * s / (p * q + s * (p + q))) / (2 * p)) = ∑ k ∈ range 3, mW i j p q k * (q * s / (p * q + s * (p + q)) * (p + q) / q) ^ k
  interval_cases i <;> interval_cases j <;> norm_num [mW,sum_range_succ,Ex,q2,q4] <;> field_simp <;> ring
def zz (z : ℝ) : Space := !₂[0,0,z]
def ax (i j : ℕ) (p z : ℝ) (x : Space) := x 0^i*x 1^j*ga p (zz z) x
lemma axb (i j) {p} (h : 0<p) (z) : BI (ax i j p z) := (show Tame fun x => x 0^i*x 1^j by tame) p _ h
lemma zzn (a b) : ‖zz a-zz b‖^2=(a-b)^2 := by simp [zz,EuclideanSpace.norm_sq_eq,Fin.sum_univ_three]
lemma axW {i j k l p q} (hi : i≤2) (hj : j≤2) (hk : k≤2) (hl : l≤2) (hp : 0<p) (hq : 0<q) (P Q) :
    ∫ x : Space×Space, ax i j p P x.1*ax k l q Q x.2/‖x.1-x.2‖=√(π/p)^3*√(π/q)^3*(2*√(p*q/(p+q))/√π*
    ∑ a∈range 3, ∑ b∈range 3, mW i k p q a*mW j l p q b*bo (a+b) (p*q/(p+q)*(Q-P)^2)) := by
  let f : Fin 3 → ℝ → ℝ → ℝ := ![fun x y => x^i*y^k,fun x y => x^j*y^l,fun _ _ => 1]
  have e : pg2 f p q (zz P) (zz Q)=fun x => ax i j p P x.1*ax k l q Q x.2 := by ext; simp [pg2,f,ax,Fin.prod_univ_three]; /-> x✝ : Space × Space  ⊢ x✝.1.ofLp 0 ^ i * x✝.2.ofLp 0 ^ k * (x✝.1.ofLp 1 ^ j * x✝.2.ofLp 1 ^ l) * ga p (zz P) x✝.1 * ga q (zz Q) x✝.2 = x✝.1.ofLp 0 ^ i * x✝.1.ofLp 1 ^ j * ga p (zz P) x✝.1 * (x✝.2.ofLp 0 ^ k * x✝.2.ofLp 1 ^ l * ga q (zz Q) x✝.2) -/ ring
  have := pgW (f:=f) (P:=zz P) (Q:=zz Q) (h:=![fun u => ∑ a∈range 3, mW i k p q a*u^a,fun u => ∑ a∈range 3, mW j l p q a*u^a,fun _ => 1]) (fun j => by
    --> hj : j✝ ≤ 2;  e : pg2 f p q (zz P) (zz Q) = fun x => ax i j✝ p P x.1 * ax k l q Q x.2;  j : Fin 3
    --> ⊢ Two (f j) p q ((zz P).ofLp j) ((zz Q).ofLp j) (![fun u => ∑ a ∈ range 3, mW i k p q a * u ^ a, fun u => ∑ a ∈ range 3, mW j✝ l p q a * u ^ a, fun x => 1] j)
    fin_cases j
    --> j : ℕ;  hj : j ≤ 2;  e : pg2 f p q (zz P) (zz Q) = fun x => ax i j p P x.1 * ax k l q Q x.2
    --> ⊢ Two (f ((fun i => i) ⟨0, ⋯⟩)) p q ((zz P).ofLp ((fun i => i) ⟨0, ⋯⟩)) ((zz Q).ofLp ((fun i => i) ⟨0, ⋯⟩)) (![…, fun u => ∑ a ∈ range 3, mW j l p q a * u ^ a, fun x => 1] ((fun i => i) ⟨0, ⋯⟩))
    · exact twoW hi hk hp hq
    --> j : ℕ;  hj : j ≤ 2;  e : pg2 f p q (zz P) (zz Q) = fun x => ax i j p P x.1 * ax k l q Q x.2
    --> ⊢ Two (f ((fun i => i) ⟨1, ⋯⟩)) p q ((zz P).ofLp ((fun i => i) ⟨1, ⋯⟩)) ((zz Q).ofLp ((fun i => i) ⟨1, ⋯⟩)) (![…, fun u => ∑ a ∈ range 3, mW j l p q a * u ^ a, fun x => 1] ((fun i => i) ⟨1, ⋯⟩))
    · exact twoW hj hl hp hq
    --> j : ℕ;  hj : j ≤ 2;  e : pg2 f p q (zz P) (zz Q) = fun x => ax i j p P x.1 * ax k l q Q x.2
    --> ⊢ Two (f ((fun i => i) ⟨2, ⋯⟩)) p q ((zz P).ofLp ((fun i => i) ⟨2, ⋯⟩)) ((zz Q).ofLp ((fun i => i) ⟨2, ⋯⟩)) (![…, fun u => ∑ a ∈ range 3, mW j l p q a * u ^ a, fun x => 1] ((fun i => i) ⟨2, ⋯⟩))
    change Two (fun _ _ => 1) _ _ _ _ fun _ => 1
    --> ⊢ Two (fun x x_1 => 1) p q ((zz P).ofLp ((fun i => i) ⟨2, ⋯⟩)) ((zz Q).ofLp ((fun i => i) ⟨2, ⋯⟩)) fun x => 1
    exact ⟨fun _ => by pol,fun _ _ => by pol,by intros; norm_num [Ex,q2,q4]⟩) (by rw [e]; unfold ax ga; fun_prop) hp hq (by rw [e]; /-> ⊢ Integrable (fun x => (fun x => ax i j p P x.1 * ax k l q Q x.2) x / ‖x.1 - x.2‖) volume -/ exact (axb _ _ hp _).d2 (axb _ _ hq _))
  --> this : ∫ (x : Space × Space), pg2 f p q (zz P) (zz Q) x / ‖x.1 - x.2‖ = √(π / p) ^ 3 * √(π / q) ^ 3 * BH (p * q / (p + q)) (‖zz Q - zz P‖ ^ 2) fun u => ∏ k_1, ![fun u => ∑ a ∈ range 3, mW i k p q a * u ^ a, fun u => ∑ a ∈ range 3, mW j l p q a * u ^ a, fun x => 1] k_1 u
  rw [e] at this
  --> this : ∫ (x : Space × Space), (fun x => ax i j p P x.1 * ax k l q Q x.2) x / ‖x.1 - x.2‖ = …
  rw [this,zzn,BHs (range 3 ×ˢ range 3) (fun a => mW i k p q a.1*mW j l p q a.2) (fun a => a.1+a.2),sum_product]
  --> ⊢ ∀ (u : ℝ), ∏ k_1, ![fun u => ∑ a ∈ range 3, mW i k p q a * u ^ a, fun u => ∑ a ∈ range 3, mW j l p q a * u ^ a, fun x => 1] k_1 u = ∑ i_1 ∈ range 3 ×ˢ range 3, mW i k p q i_1.1 * mW j l p q i_1.2 * u ^ (i_1.1 + i_1.2)
  intro u; simp [sum_product,sum_range_succ,Fin.prod_univ_three]; /-> u : ℝ  ⊢ (long) -/ ring
def mV (i : ℕ) (p : ℝ) (k : ℕ) : ℝ := if i=0 then (if k=0 then 1 else 0) else if i=1 then 0 else (-1)^k/(2*p)
lemma axV {i j p} (hi : i≤2) (hj : j≤2) (hp : 0<p) (P C) : ∫ x, ax i j p P x/‖x-zz C‖=√(π/p)^3*(2*√p/√π*
    ∑ a∈range 2, ∑ b∈range 2, mV i p a*mV j p b*bo (a+b) (p*(C-P)^2)) := by
  let f : Fin 3 → ℝ → ℝ := fun k x => x^(![i,j,0] k)
  have l (k) : ![i,j,0] k≤2 := by fin_cases k <;> simp [*]
  have e : pg f p (zz P)=ax i j p P := by ext; /-> x✝ : Space  ⊢ pg f p (zz P) x✝ = ax i j p P x✝ -/ simp [pg,f,ax,Fin.prod_univ_three]
  have := pgV (f:=f) (fun k => by have := l k; unfold f; generalize ![i,j,0] k=n at *; interval_cases n <;> pol) (by fun_prop) hp (e ▸ axb _ _ hp _) (zz C)
  --> this : ∫ (x : Space), pg f p (zz P) x / ‖x - zz C‖ = √(π / p) ^ 3 * BH p (‖zz C - zz P‖ ^ 2) fun u => ∏ k, Ex (f k) ((zz P).ofLp k + u * ((zz C).ofLp k - (zz P).ofLp k)) ((1 - u) / (2 * p))
  rw [e] at this
  --> this : ∫ (x : Space), ax i j p P x / ‖x - zz C‖ = …
  rw [this,zzn,BHs (range 2 ×ˢ range 2) (fun a => mV i p a.1*mV j p a.2) (fun a => a.1+a.2),sum_product]
  --> ⊢ ∀ (u : ℝ), ∏ k, Ex (f k) ((zz P).ofLp k + u * ((zz C).ofLp k - (zz P).ofLp k)) ((1 - u) / (2 * p)) = ∑ i_1 ∈ range 2 ×ˢ range 2, mV i p i_1.1 * mV j p i_1.2 * u ^ (i_1.1 + i_1.2)
  have E (i) (h : i≤2) (u : ℝ) : Ex (fun x => x^i) 0 ((1-u)/(2*p))=mV i p 0+mV i p 1*u := by
    interval_cases i <;> norm_num [mV,Ex,q2,q4] <;> ring
  intro u; simp [sum_product,sum_range_succ,Fin.prod_univ_three,f,zz,E i hi,E j hj]; norm_num [Ex,q2,q4]; /-> u : ℝ  ⊢ (mV i p 0 + mV i p 1 * u) * (mV j p 0 + mV j p 1 * u) = mV i p 0 * mV j p 0 + mV i p 0 * mV j p 1 * u + (mV i p 1 * mV j p 0 * u + mV i p 1 * mV j p 1 * u ^ 2) -/ ring
end
end
section
open MeasureTheory Real Finset
noncomputable section
def cen (a b : ℝ) (A B : Space) : Space := (a+b)⁻¹•(a•A+b•B)
lemma cene (a b A B k) : cen a b A B k=(a*A k+b*B k)/(a+b) := by simp [cen]; ring
lemma gprod {a b} (ha : 0<a) (hb : 0<b) (A B x) : ga a A x*ga b B x=exp (-(a*b/(a+b)*‖A-B‖^2))*ga (a+b) (cen a b A B) x := by
  simp only [ga,← exp_add,nsq,PiLp.sub_apply,cene]; congr 1; field_simp; ring
def qu (a b : ℝ) (A x : Space) := 3*a+b*‖x-A‖^2
lemma qut (a b A) : Tame (qu a b A) := by
  unfold qu; simp only [nsq,PiLp.sub_apply]; /-> ⊢ Tame fun x => 3 * a + b * ((x.ofLp 0 - A.ofLp 0) ^ 2 + (x.ofLp 1 - A.ofLp 1) ^ 2 + (x.ofLp 2 - A.ofLp 2) ^ 2) -/ tame
lemma qint {p} (h : 0<p) (a b c d : ℝ) (A B P : Space) : ∫ x, qu a b A x*qu c d B x*ga p P x=√(π/p)^3*((qu a b A P+3*b/(2*p))*(qu c d B P+3*d/(2*p))+b*d*(6/(2*p)^2+2/p*∑ k, (P k-A k)*(P k-B k))) := by
  let f (k l j : Fin 3) (t : ℝ) := ((if j=k then a else 1)+(if j=k then b else 0)*(t-A j)^2)*((if j=l then c else 1)+(if j=l then d else 0)*(t-B j)^2)
  have e x : qu a b A x*qu c d B x*ga p P x=∑ k : Fin 3×Fin 3, pg (f k.1 k.2) p P x := by
    simp only [Fintype.sum_prod_type,pg,Fin.sum_univ_three,Fin.prod_univ_three,qu,nsq]; simp [f]; ring
  have i k l : BI (pg (f k l) p P) := by
    refine (?_ : Tame _) p P h
    --> ⊢ Tame fun x => ∏ k_1, f k l k_1 (x.ofLp k_1)
    simp only [Fin.prod_univ_three,f]; tame
  have s k l := pgS (f:=f k l) (fun j => by simp only [f]; pol) h P
  --> s : ∀ (k l : Fin 3), ∫ (x : Space), pg (f k l) p P x = √(π / p) ^ 3 * ∏ k_1, Ex (f k l k_1) (P.ofLp k_1) (1 / (2 * p))
  simp only [e]; rw [integral_finset_sum _ fun k _ => (i _ _).i]
  --> ⊢ ∑ i, ∫ (a : Space), pg (f i.1 i.2) p P a = √(π / p) ^ 3 * (… + b * d * (6 / (2 * p) ^ 2 + 2 / p * ∑ x, (P.ofLp x - A.ofLp x) * (P.ofLp x - B.ofLp x)))
  simp only [s,Fintype.sum_prod_type,Fin.sum_univ_three,Fin.prod_univ_three]
  generalize √(π/p)=w
  --> w : ℝ  ⊢ (long)
  simp [f,Ex,q2,q4,qu,nsq]; ring
def lap (a : ℝ) (A x : Space) := qu (2*a) (-4*a^2) A x*ga a A x
lemma lapb {a} (h : 0<a) (A) : BI (lap a A) := qut _ _ _ _ _ h
def ip (f g : Space → ℝ) := ∫ x, f x*g x
lemma ips (f g) : ip f g=ip g f := by simp only [ip,mul_comm]
lemma gS {a b} (ha : 0<a) (hb : 0<b) (A B) : ip (ga a A) (ga b B)=exp (-(a*b/(a+b)*‖A-B‖^2))*√(π/(a+b))^3 := by
  simp only [ip,gprod ha hb,integral_const_mul,gaS (add_pos ha hb)]
lemma gQ {a b} (ha : 0<a) (hb : 0<b) (A B s t u v) : ∫ x, (qu s t A x*ga a A x)*(qu u v B x*ga b B x)=exp (-(a*b/(a+b)*‖A-B‖^2))*∫ x, qu s t A x*qu u v B x*ga (a+b) (cen a b A B) x := by
  rw [← integral_const_mul]; congr 1; ext x; rw [mul_mul_mul_comm,gprod ha hb]; /-> x : Space  ⊢ qu s t A x * qu u v B x * (… * ga (a + b) (cen a b A B) x) = rexp (-(a * b / (a + b) * ‖A - B‖ ^ 2)) * (qu s t A x * qu u v B x * ga (a + b) (cen a b A B) x) -/ ring
lemma gT {a b} (ha : 0<a) (hb : 0<b) (A B) : ip (ga a A) (lap b B)=ip (ga a A) (ga b B)*(a*b/(a+b))*(6-4*(a*b/(a+b)*‖A-B‖^2)) := by
  refine Eq.trans (by simp [ip,lap,qu]) ((gQ ha hb A B (1/3) 0 (2*b) (-4*b^2)).trans ?_)
  --> ⊢ rexp (-(a * b / (a + b) * ‖A - B‖ ^ 2)) * ∫ (x : Space), qu (1 / 3) 0 A x * qu (2 * b) (-4 * b ^ 2) B x * ga (a + b) (cen a b A B) x = …
  rw [qint (add_pos ha hb),gS ha hb]; generalize exp _=e; generalize √_=w
  --> e w : ℝ
  --> ⊢ e * (w ^ 3 * ((qu (1 / 3) 0 A (cen a b A B) + 3 * 0 / (2 * (a + b))) * (qu (2 * b) (-4 * b ^ 2) B (cen a b A B) + 3 * (-4 * b ^ 2) / (2 * (a + b))) + 0 * (-4 * b ^ 2) * (6 / (2 * (a + b)) ^ 2 + 2 / (a + b) * ∑ k, ((cen a b A B).ofLp k - A.ofLp k) * ((cen a b A B).ofLp k - B.ofLp k)))) = e * w ^ 3 * (a * b / (a + b)) * …
  simp only [qu,nsq,PiLp.sub_apply,cene,Fin.sum_univ_three]; field_simp; ring
lemma gU {a b} (ha : 0<a) (hb : 0<b) (A B) : ip (lap a A) (lap b B)=ip (ga a A) (ga b B)*(a*b/(a+b))^2*(60-80*(a*b/(a+b)*‖A-B‖^2)+16*(a*b/(a+b)*‖A-B‖^2)^2) := by
  refine (gQ ha hb A B _ _ _ _).trans ?_
  --> ⊢ rexp (-(a * b / (a + b) * ‖A - B‖ ^ 2)) * ∫ (x : Space), qu (2 * a) (-4 * a ^ 2) A x * qu (2 * b) (-4 * b ^ 2) B x * ga (a + b) (cen a b A B) x = …
  rw [qint (add_pos ha hb),gS ha hb]; generalize exp _=e; generalize √_=w
  --> e w : ℝ
  --> ⊢ e * (w ^ 3 * ((qu (2 * a) (-4 * a ^ 2) A (cen a b A B) + 3 * (-4 * a ^ 2) / (2 * (a + b))) * (qu (2 * b) (-4 * b ^ 2) B (cen a b A B) + 3 * (-4 * b ^ 2) / (2 * (a + b))) + -4 * a ^ 2 * (-4 * b ^ 2) * (6 / (2 * (a + b)) ^ 2 + 2 / (a + b) * ∑ k, ((cen a b A B).ofLp k - A.ofLp k) * ((cen a b A B).ofLp k - B.ofLp k)))) = e * w ^ 3 * (a * b / (a + b)) ^ 2 * …
  simp only [qu,nsq,PiLp.sub_apply,cene,Fin.sum_univ_three]; field_simp; ring
@[fun_prop] lemma gacd (a A) : ContDiff ℝ (⊤:ℕ∞) (ga a A) := by
  unfold ga; simp only [nsq]; fun_prop
@[fun_prop] lemma gacn (a A) : Continuous (ga a A) := (gacd a A).continuous
lemma gadf (a A) : Differentiable ℝ (ga a A) := (gacd a A).differentiable (by simp)
lemma gapd (a A i x) : PD (ga a A) i x (-2*a*(x i-A i)*ga a A x) := by
  have h j := ((pdc i j x).sub_const (A j)).fun_pow 2
  --> h : ∀ (j : Fin 3), HasDerivAt (fun i_1 => ((fun x => x.ofLp j) (x + i_1 • ee i) - A.ofLp j) ^ 2) (↑2 * ((fun x => x.ofLp j) (x + 0 • ee i) - A.ofLp j) ^ (2 - 1) * (ee i).ofLp j) 0
  have := ((((h 0).fun_add (h 1)).fun_add (h 2)).const_mul (-a)).exp
  simp only [PD,ga,nsq,PiLp.sub_apply]
  --> ⊢ HasDerivAt (fun t => rexp (-a * (((x + t • ee i).ofLp 0 - A.ofLp 0) ^ 2 + ((x + t • ee i).ofLp 1 - A.ofLp 1) ^ 2 + ((x + t • ee i).ofLp 2 - A.ofLp 2) ^ 2))) (-2 * a * (x.ofLp i - A.ofLp i) * rexp (-a * ((x.ofLp 0 - A.ofLp 0) ^ 2 + (x.ofLp 1 - A.ofLp 1) ^ 2 + (x.ofLp 2 - A.ofLp 2) ^ 2))) 0
  refine this.congr_deriv ?_
  fin_cases i <;> simp [ee] <;> ring
lemma gadd (a A i) : dd i (ga a A)=fun x => -2*a*(x i-A i)*ga a A x := funext fun x => (pdd (gadf a A x) i).unique (gapd a A i x)
structure Sm (f : Space → ℝ) : Prop where
  b : BI f
  d : Differentiable ℝ f
  g : ∀ i, BI (dd i f)
lemma gasm {a} (h : 0<a) (A) : Sm (ga a A) := ⟨gab h A,gadf a A,fun i => by rw [gadd]; /-> ⊢ BI fun x => -2 * a * (x.ofLp i - A.ofLp i) * ga a A x -/ exact (by tame : Tame fun x => -2*a*(x i-A i)) _ _ h⟩
def iT (f g : Space → ℝ) := ∑ i, ip (dd i f) (dd i g)
def iV (C : Space) (f g : Space → ℝ) := ∫ x, f x*g x/‖x-C‖
def iR (C : Space) (f g : Space → ℝ) := ∫ x, f x*g x*‖x-C‖
lemma gibp {u a} (s : Sm u) (h : 0<a) (A) : iT u (ga a A)=ip u (lap a A) := by
  have b i := s.b.mul ((by tame : Tame fun x => 2*a-4*a^2*(x i-A i)^2) a A h)
  --> b : ∀ (i : Fin 3), BI fun x => u x * ((fun x => 2 * a - 4 * a ^ 2 * (x.ofLp i - A.ofLp i) ^ 2) x * ga a A x)
  have e i : ip (dd i u) (dd i (ga a A))=∫ x, u x*((2*a-4*a^2*(x i-A i)^2)*ga a A x) := by
    have c := ((s.g i).mul ((gasm h A).g i)).i
    --> c : Integrable (fun x => dd i u x * dd i (ga a A) x) volume
    rw [← sub_eq_zero,ip,← integral_sub c (b i).i]
    --> ⊢ ∫ (a_1 : Space), dd i u a_1 * dd i (ga a A) a_1 - u a_1 * ((fun x => 2 * a - …) a_1 * ga a A a_1) = 0
    refine ibp0 i (s.b.mul ((gasm h A).g i)).i (c.sub (b i).i) fun x _ => ?_
    --> x : Space;  x✝ : x ≠ 0
    --> ⊢ PD (fun x => u x * dd i (ga a A) x) i x (dd i u x * dd i (ga a A) x - u x * (… x * ga a A x))
    simp only [gadd]
    --> ⊢ PD (fun x => u x * (-2 * a * (x.ofLp i - A.ofLp i) * ga a A x)) i x (dd i u x * (-2 * a * (x.ofLp i - A.ofLp i) * ga a A x) - u x * ((2 * a - …) * ga a A x))
    refine (pdmul (pdd (s.d x) i) (pdmul (f:=fun x => -2*a*(x i-A i)) (((pdc i i x).sub_const (A i)).const_mul (-2*a)) (gapd a A i x))).congr_deriv ?_
    --> ⊢ … + u x * (-2 * a * (ee i).ofLp i * ga a A x + -2 * a * (x.ofLp i - A.ofLp i) * (-2 * a * (x.ofLp i - A.ofLp i) * ga a A x)) = dd i u x * (-2 * a * (x.ofLp i - A.ofLp i) * ga a A x) - …
    simp [ee]; /-> ⊢ -(dd i u x * (2 * a * (x.ofLp i - A.ofLp i) * ga a A x)) + u x * (-(2 * a * ga a A x) + 2 * a * (x.ofLp i - A.ofLp i) * (2 * a * (x.ofLp i - A.ofLp i) * ga a A x)) = -(dd i u x * (2 * a * (x.ofLp i - A.ofLp i) * ga a A x)) - … -/ ring
  simp only [iT,e]; rw [← integral_finset_sum _ fun i _ => (b i).i]
  --> ⊢ ∫ (a_1 : Space), ∑ i, u a_1 * ((fun x => 2 * a - 4 * a ^ 2 * (x.ofLp i - A.ofLp i) ^ 2) a_1 * ga a A a_1) = ip u (lap a A)
  unfold ip; congr 1; ext x; simp only [lap,qu,nsq,PiLp.sub_apply,Fin.sum_univ_three]; /-> x : Space  ⊢ u x * ((2 * a - 4 * a ^ 2 * (x.ofLp 0 - A.ofLp 0) ^ 2) * ga a A x) + u x * ((2 * a - 4 * a ^ 2 * (x.ofLp 1 - A.ofLp 1) ^ 2) * ga a A x) + u x * ((2 * a - 4 * a ^ 2 * (x.ofLp 2 - A.ofLp 2) ^ 2) * ga a A x) = u x * ((3 * (2 * a) + -4 * a ^ 2 * ((x.ofLp 0 - A.ofLp 0) ^ 2 + (x.ofLp 1 - A.ofLp 1) ^ 2 + (x.ofLp 2 - A.ofLp 2) ^ 2)) * ga a A x) -/ ring
def lc {X ι} (s : Finset ι) (c : ι → ℝ) (f : ι → X → ℝ) (x : X) := ∑ i∈s, c i*f i x
section
variable {ι : Type} {s : Finset ι} {f g : ι → Space → ℝ}
lemma lcb (h : ∀ i∈s, BI (f i)) (c) : BI (lc s c f) := BI.sum _ fun i k => (h i k).sm _
lemma lcd (h : ∀ i∈s, Sm (f i)) (c k) : dd k (lc s c f)=lc s c fun i => dd k (f i) := by
  ext x; unfold dd lc
  --> x : Space
  --> ⊢ (fderiv ℝ (fun x => ∑ i ∈ s, c i * f i x) x) (ee k) = ∑ i ∈ s, c i * (fun i x => (fderiv ℝ (f i) x) (ee k)) i x
  rw [(HasFDerivAt.fun_sum fun i k => ((h i k).d x).hasFDerivAt.const_mul (c i)).fderiv]; /-> ⊢ (∑ i ∈ s, c i • fderiv ℝ (f i) x) (ee k) = ∑ i ∈ s, c i * (fun i x => (fderiv ℝ (f i) x) (ee k)) i x -/ simp
lemma lcs (h : ∀ i∈s, Sm (f i)) (c) : Sm (lc s c f) := ⟨lcb (fun i k => (h i k).b) c,Differentiable.fun_sum fun i k => (h i k).d.const_mul _,fun j => by rw [lcd h]; /-> ⊢ BI (lc s c fun i => dd j (f i)) -/ exact lcb (fun i k => (h i k).g j) c⟩
lemma lci {X} [MeasurableSpace X] {μ : Measure X} {f : ι → X → ℝ} {v : ι → ℝ} (h : ∀ i∈s, Integrable (f i) μ ∧ ∫ x, f i x ∂μ=v i) (c : ι → ℝ) : Integrable (fun x => ∑ i∈s, c i*f i x) μ ∧ ∫ x, ∑ i∈s, c i*f i x ∂μ=∑ i∈s, c i*v i := by
  have k i j := (h i j).1.const_mul (c i)
  --> k : ∀ i ∈ s, Integrable (fun x => c i * f i x) μ
  refine ⟨integrable_finset_sum _ k,?_⟩
  --> ⊢ ∫ (x : X), ∑ i ∈ s, c i * f i x ∂μ = ∑ i ∈ s, c i * v i
  rw [integral_finset_sum _ k]; /-> ⊢ ∑ i ∈ s, ∫ (a : X), c i * f i a ∂μ = ∑ i ∈ s, c i * v i -/ exact sum_congr rfl fun i j => by rw [integral_const_mul,(h i j).2]
def cg (s : Finset ι) (c : ι → ℝ) (m : ι → ι → ℝ) (e : ι → ℝ) := ∑ i∈s, c i*∑ j∈s, e j*m i j
lemma bil {X} [MeasurableSpace X] {μ : Measure X} {f g : ι → X → ℝ} {w : X → ℝ} {m : ι → ι → ℝ} (h : ∀ i∈s, ∀ j∈s, Integrable (fun x => f i x*g j x*w x) μ ∧ ∫ x, f i x*g j x*w x ∂μ=m i j) (c e) : Integrable (fun x => lc s c f x*lc s e g x*w x) μ ∧ ∫ x, lc s c f x*lc s e g x*w x ∂μ=cg s c m e := by
  have E x : lc s c f x*lc s e g x*w x=∑ i∈s, c i*∑ j∈s, e j*(f i x*g j x*w x) := by
    rw [lc,lc,sum_mul_sum]; simp only [sum_mul,mul_sum]; congr! 2; /-> x✝¹ : ι;  a✝¹ : x✝¹ ∈ s;  x✝ : ι;  a✝ : x✝ ∈ s  ⊢ c x✝¹ * f x✝¹ x * (e x✝ * g x✝ x) * w x = c x✝¹ * (e x✝ * (f x✝¹ x * g x✝ x * w x)) -/ ring
  simp only [E]; /-> ⊢ Integrable (fun x => ∑ i ∈ s, c i * ∑ j ∈ s, e j * (f i x * g j x * w x)) μ ∧ ∫ (x : X), ∑ i ∈ s, c i * ∑ j ∈ s, e j * (f i x * g j x * w x) ∂μ = cg s c m e -/ exact lci (fun i k => lci (h i k) e) c
lemma ipl {u} (b : BI u) (h : ∀ i∈s, BI (f i)) (c) : ip u (lc s c f)=∑ i∈s, c i*ip u (f i) := by
  simp only [ip,lc,mul_sum,mul_left_comm (u _)]
  --> ⊢ ∫ (x : Space), ∑ x_1 ∈ s, c x_1 * (u x * f x_1 x) = ∑ i ∈ s, c i * ∫ (x : Space), u x * f i x
  exact (lci (fun i k => ⟨(b.mul (h i k)).i,rfl⟩) c).2
lemma ipb {m} (a : ∀ i∈s, BI (f i)) (b : ∀ i∈s, BI (g i)) (h : ∀ i∈s, ∀ j∈s, ip (f i) (g j)=m i j) (c e) : ip (lc s c f) (lc s e g)=cg s c m e := by
  simpa [ip] using (bil (μ:=volume) (f:=f) (g:=g) (m:=m) (w:=fun _ => 1) (fun i k j l => by simp only [mul_one]; exact ⟨((a i k).mul (b j l)).i,h i k j l⟩) c e).2
end
lemma isq {X} [MeasurableSpace X] {μ : Measure X} {f g h F : X → ℝ} (a : Integrable f μ) (b : Integrable g μ) (c : Integrable h μ) (e : ∀ x, F x=f x-2*g x+h x) : ∫ x, F x ∂μ=(∫ x, f x ∂μ)-2*(∫ x, g x ∂μ)+∫ x, h x ∂μ := by
  simp only [e]; /-> ⊢ ∫ (x : X), f x - 2 * g x + h x ∂μ = ∫ (x : X), f x ∂μ - 2 * ∫ (x : X), g x ∂μ + ∫ (x : X), h x ∂μ -/ rw [integral_add (by exact a.sub (b.const_mul 2)) c,integral_sub a (b.const_mul 2),integral_const_mul]
lemma ipsub {u v} (a : BI u) (b : BI v) : ip (u-v) (u-v)=ip u u-2*ip u v+ip v v := isq (a.mul a).i (a.mul b).i (b.mul b).i fun x => by simp; /-> ⊢ (u x - v x) * (u x - v x) = u x * u x - 2 * (u x * v x) + v x * v x -/ ring
lemma ivsub {u v} (a : BI u) (b : BI v) (C) : iV C (u-v) (u-v)=iV C u u-2*iV C u v+iV C v v := isq ((a.mul a).dv C) ((a.mul b).dv C) ((b.mul b).dv C) fun x => by simp; /-> ⊢ (u x - v x) * (u x - v x) / ‖x - C‖ = u x * u x / ‖x - C‖ - 2 * (u x * v x / ‖x - C‖) + v x * v x / ‖x - C‖ -/ ring
lemma cnts {N m} (h : Cnt N m) {k : ℝ} (hk : 0<k) (C : Space) : ∃ v : Fin m → Space → ℝ, (∀ i, Integrable (v i)) ∧ ∀ u X, Sm u → Sm X → (∀ i, ip X (v i)=ip u (v i)) → 2*k*(N+1)*(iV C u u-2*iV C u X+iV C X X) ≤ iT u u-2*iT u X+iT X X+k^2*(ip u u-2*ip u X+ip X X) := by
  obtain ⟨v,H⟩ := h k hk
  --> v : Fin m → ↥GG
  --> H : ∀ (u : ↥GG), (∀ (i : Fin m), (GV u) (v i) = 0) → 2 * k * (↑N + 1) * (GV u) u ≤ ((GE' k) u) u
  have I i := ((v i).2.1.tr (-C)).dv C
  --> I : ∀ (i : Fin m), Integrable (fun x => (↑(v i)).1 (x + -C) / ‖x - C‖) volume
  refine ⟨_,I,fun u X a b o => ?_⟩
  --> u X : Space → ℝ;  a : Sm u;  b : Sm X
  --> o : ∀ (i : Fin m), (ip X fun x => (↑(v i)).1 (x + -C) / ‖x - C‖) = ip u fun x => (↑(v i)).1 (x + -C) / ‖x - C‖
  have sb {f g} (a : BI f) (b : BI g) : BI (f-g) := by convert a.add (b.sm (-1)) using 1; ext; simp; /-> ⊢ f x✝ - g x✝ = f x✝ + -g x✝ -/ ring
  let w : GG := ⟨(fun x => (u-X) (x+C),fun i x => (dd i u-dd i X) (x+C)),(sb a.b b.b).tr C,fun i => (sb (a.g i) (b.g i)).tr C,fun i x _ => by
    --> i : Fin 3;  x : Space;  x✝ : x ≠ 0
    --> ⊢ PD (fun x => (u - X) (x + C), fun i x => (dd i u - dd i X) (x + C)).1 i x ((fun x => (u - X) (x + C), fun i x => (dd i u - dd i X) (x + C)).2 i x)
    simp only [PD,add_right_comm x _ C]; /-> ⊢ HasDerivAt (fun t => (u - X) (x + C + t • ee i)) ((dd i u - dd i X) (x + C)) 0 -/ exact (pdd (a.d (x+C)) i).sub (pdd (b.d (x+C)) i)⟩
  have K := H w fun i => by
    --> i : Fin m  ⊢ (GV w) (v i) = 0
    have := sub_eq_zero.2 (o i).symm
    --> this : ((ip u fun x => (↑(v i)).1 (x + -C) / ‖x - C‖) - ip X fun x => (↑(v i)).1 (x + -C) / ‖x - C‖) = 0
    rw [ip,ip,← integral_sub (a.b.mi (I i)) (b.b.mi (I i)),← integral_add_right_eq_self _ C] at this
    --> this : ∫ (x : Space), u (x + C) * ((↑(v i)).1 (x + C + -C) / ‖x + C - C‖) - X (x + C) * ((↑(v i)).1 (x + C + -C) / ‖x + C - C‖) ∂volume = 0
    rw [GVe,← this]; congr 1; ext x; simp [w]; /-> x : Space  ⊢ (u (x + C) - X (x + C)) * (↑(v i)).1 x / ‖x‖ = u (x + C) * ((↑(v i)).1 x / ‖x‖) - X (x + C) * ((↑(v i)).1 x / ‖x‖) -/ ring
  --> K : 2 * k * (↑N + 1) * (GV w) w ≤ ((GE' k) w) w
  have e : GV w w=iV C (u-X) (u-X) := by
    symm; rw [GVe,iV,← integral_add_right_eq_self _ C]; /-> ⊢ ∫ (x : Space), (u - X) (x + C) * (u - X) (x + C) / ‖x + C - C‖ ∂volume = ∫ (x : Space), (↑w).1 x * (↑w).1 x / ‖x‖ -/ simp [w]
  have t (f : Space → ℝ) : ∫ x, f (x+C)*f (x+C)=ip f f := integral_add_right_eq_self (fun x => f x*f x) C
  rw [e,GEe] at K
  --> K : 2 * k * (↑N + 1) * iV C (u - X) (u - X) ≤ (∑ i, ∫ (x : Space), (↑w).2 i x * (↑w).2 i x) + k ^ 2 * ∫ (x : Space), (↑w).1 x * (↑w).1 x
  simp only [w,t,ivsub a.b b.b,ipsub a.b b.b,ipsub (a.g _) (b.g _),iT,Fin.sum_univ_three] at K ⊢
  --> K : 2 * k * (↑N + 1) * (iV C u u - 2 * iV C u X + iV C X X) ≤ ip (dd 0 u) (dd 0 u) - 2 * ip (dd 0 u) (dd 0 X) + ip (dd 0 X) (dd 0 X) + (ip (dd 1 u) (dd 1 u) - 2 * ip (dd 1 u) (dd 1 X) + ip (dd 1 X) (dd 1 X)) + (ip (dd 2 u) (dd 2 u) - 2 * ip (dd 2 u) (dd 2 X) + ip (dd 2 X) (dd 2 X)) + k ^ 2 * (ip u u - 2 * ip u X + ip X X)
  --> ⊢ … ≤ ip (dd 0 u) (dd 0 u) + ip (dd 1 u) (dd 1 u) + ip (dd 2 u) (dd 2 u) - 2 * (ip (dd 0 u) (dd 0 X) + ip (dd 1 u) (dd 1 X) + ip (dd 2 u) (dd 2 X)) + (ip (dd 0 X) (dd 0 X) + ip (dd 1 X) (dd 1 X) + ip (dd 2 X) (dd 2 X)) + …
  linarith
lemma resid {u X g} (a : BI u) (b : BI X) (c : BI g) (C) (r : Integrable fun x => g x*g x*‖x-C‖) (e z : ℝ) : 0≤e^2*iV C u u-2*e*z*iV C u X+z^2*iV C X X+2*e*ip u g-2*z*ip g X+iR C g g := by
  have := (lci (μ:=volume) (s:=univ) (f:=![fun x => u x*u x/‖x-C‖,fun x => u x*X x/‖x-C‖,fun x => X x*X x/‖x-C‖,fun x => u x*g x,fun x => g x*X x,fun x => g x*g x*‖x-C‖]) (fun i _ => ⟨by fin_cases i; exacts [(a.mul a).dv C,(a.mul b).dv C,(b.mul b).dv C,(a.mul c).i,(c.mul b).i,r],rfl⟩) ![e^2,-2*e*z,z^2,2*e,-2*z,1]).2
  have p := le_of_le_of_eq (integral_nonneg_of_ae (by
    --> ⊢ 0 ≤ᵐ[volume] fun x => ∑ i, ![e ^ 2, -2 * e * z, z ^ 2, 2 * e, -2 * z, 1] i * ![fun x => u x * u x / ‖x - C‖, fun x => u x * X x / ‖x - C‖, fun x => X x * X x / ‖x - C‖, fun x => u x * g x, fun x => g x * X x, fun x => g x * g x * ‖x - C‖] i x
    filter_upwards [(volume : Measure Space).ae_ne C] with x h
    --> x : Space;  h : x ≠ C
    --> ⊢ 0 x ≤ ∑ i, ![e ^ 2, -2 * e * z, z ^ 2, 2 * e, -2 * z, 1] i * ![fun x => u x * u x / ‖x - C‖, fun x => u x * X x / ‖x - C‖, fun x => X x * X x / ‖x - C‖, fun x => u x * g x, fun x => g x * X x, fun x => g x * g x * ‖x - C‖] i x
    have : 0<‖x-C‖ := norm_pos_iff.2 (sub_ne_zero.2 h)
    refine le_of_le_of_eq (b:=(e*u x-z*X x+g x*‖x-C‖)^2/‖x-C‖) (by simp only [Pi.zero_apply]; positivity) ?_
    --> ⊢ (e * u x - z * X x + g x * ‖x - C‖) ^ 2 / ‖x - C‖ = …
    simp [Fin.sum_univ_succ]; field_simp; ring)) this
  --> p : 0 ≤ ∑ i, ![e ^ 2, -2 * e * z, z ^ 2, 2 * e, -2 * z, 1] i * ∫ (x : Space), ![fun x => u x * u x / ‖x - C‖, fun x => u x * X x / ‖x - C‖, fun x => X x * X x / ‖x - C‖, fun x => u x * g x, fun x => g x * X x, fun x => g x * g x * ‖x - C‖] i x
  simp [Fin.sum_univ_succ] at p; unfold iV ip iR; linarith
lemma ipn (u) : 0 ≤ ip u u := integral_nonneg fun _ => mul_self_nonneg _
lemma resid2 {u f g} (a : BI u) (b : BI f) (c : BI g) (e : ℝ) : 0≤e^2*ip u u+2*e*(ip u f+ip u g)+ip f f+2*ip f g+ip g g := by
  have h : ∀ i∈univ, BI (![u,f,g] i) := fun i _ => by fin_cases i <;> assumption
  have := (ipn _).trans_eq (ipb h h (fun _ _ _ _ => rfl) ![e,1,1] ![e,1,1])
  --> this : 0 ≤ cg univ ![e, 1, 1] (fun x x_1 => ip (![u, f, g] x) (![u, f, g] x_1)) ![e, 1, 1]
  simp [cg,Fin.sum_univ_three,ips f u,ips g u,ips g f] at this; /-> this : 0 ≤ e * (e * ip u u + ip u f + ip u g) + (e * ip u f + ip f f + ip f g) + (e * ip u g + ip f g + ip g g) -/ linarith
lemma solv {κ} [Fintype κ] (hc : Fintype.card κ=15) (n) (M : κ → ℕ → ℝ) (h : ∀ w : ℕ → ℝ, (∀ a<n, w a=0) → (∀ k, ∑ a∈range (n+15), w a*M k a=0) → ∀ i<15, w (n+i)=0) (a : ℕ → ℝ) (t : κ → ℝ) : ∃ w : ℕ → ℝ, (∀ i<n, w i=a i) ∧ ∀ k, ∑ a∈range (n+15), w a*M k a=t k := by
  let L := Matrix.mulVecLin (Matrix.of fun k (i : Fin 15) => M k (n+i))
  let W (a : ℕ → ℝ) (y : Fin 15 → ℝ) (i : ℕ) := if i<n then a i else y (Fin.ofNat 15 (i-n))
  have w a y (i : Fin 15) : W a y (n+i)=y i := by simp [W]
  have e a y k : ∑ i∈range (n+15), W a y i*M k i=∑ i∈range n, a i*M k i+L y k := by
    rw [sum_range_add]; congr 1
    --> ⊢ ∑ x ∈ range n, W a y x * M k x = ∑ i ∈ range n, a i * M k i
    · exact sum_congr rfl fun i h => by simp [W,mem_range.1 h]
    --> ⊢ ∑ x ∈ range 15, W a y (n + x) * M k (n + x) = L y k
    · rw [sum_range]; simp only [w,mul_comm (y _)]; /-> ⊢ ∑ x, M k (n + ↑x) * y x = L y k -/ rfl
  have I : Function.Injective L := (injective_iff_map_eq_zero L).2 fun y k => funext fun i => by
    --> y : Fin 15 → ℝ;  k : L y = 0;  i : Fin 15  ⊢ y i = 0 i
    rw [← w 0 y i]; /-> ⊢ W 0 y (n + ↑i) = 0 i -/ exact h (W 0 y) (fun a h => if_pos h) (fun j => by rw [e,k]; simp) i i.2
  obtain ⟨y,k⟩ := (LinearMap.injective_iff_surjective_of_finrank_eq_finrank (by simp [hc])).1 I (fun k => t k-∑ i∈range n, a i*M k i)
  --> y : Fin 15 → ℝ;  k : L y = fun k => t k - ∑ i ∈ range n, a i * M k i
  exact ⟨W a y,fun i h => if_pos h,fun j => by rw [e,k]; /-> j : κ  ⊢ ∑ i ∈ range n, a i * M j i + (fun k => t k - ∑ i ∈ range n, a i * M k i) j = t j -/ simp⟩
end
end
section
open MeasureTheory Real Finset
noncomputable section
open Numerics
def LP (i : ℕ) : Space := !₂[lo i 1,lo i 2,lo i 3]
def lb (i : ℕ) := ga (lo i 0) (LP i)
def ll (i : ℕ) := lap (lo i 0) (LP i)
def orb (a : ℕ) := lc (range NL) (ph · a) lb
@[fun_prop] lemma orbc (a) : Continuous (orb a) := by unfold orb lc lb; /-> ⊢ Continuous fun x => ∑ i ∈ range NL, (fun x => ph x a) i * ga (lo i 0) (LP i) x -/ fun_prop
lemma dle (a b) : dl a b=if a=b then 1 else 0 := by simp [dl]
lemma pxe (i j) : lo i 0*lo j 0/(lo i 0+lo j 0)*‖LP i-LP j‖^2=px i j := by rw [nsq]; /-> ⊢ lo i 0 * lo j 0 / (lo i 0 + lo j 0) * ((LP i - LP j).ofLp 0 ^ 2 + (LP i - LP j).ofLp 1 ^ 2 + (LP i - LP j).ofLp 2 ^ 2) = px i j -/ rfl
lemma pDe (i j z) : ‖zz z-cen (lo i 0) (lo j 0) (LP i) (LP j)‖^2=pD i j z := by
  rw [nsq]; /-> ⊢ (zz z - cen (lo i 0) (lo j 0) (LP i) (LP j)).ofLp 0 ^ 2 + (zz z - cen (lo i 0) (lo j 0) (LP i) (LP j)).ofLp 1 ^ 2 + (zz z - cen (lo i 0) (lo j 0) (LP i) (LP j)).ofLp 2 ^ 2 = pD i j z -/ simp [zz,cene,LP,pD,pc,pp]
section
variable {i j : ℕ} (a : 0<lo i 0) (b : 0<lo j 0)
include a b
lemma eS : ip (lb i) (lb j)=mS i j := by rw [lb,lb,gS a b,pxe]; /-> ⊢ rexp (-px i j) * √(π / (lo i 0 + lo j 0)) ^ 3 = mS i j -/ rfl
lemma eT : ip (lb i) (ll j)=mT i j := by rw [mT,← eS a b,← pxe]; /-> ⊢ ip (lb i) (ll j) = ip (lb i) (lb j) * pm i j * (6 - 4 * (lo i 0 * lo j 0 / (lo i 0 + lo j 0) * ‖LP i - LP j‖ ^ 2)) -/ exact gT a b _ _
lemma eU : ip (ll i) (ll j)=mU i j := by rw [mU,← eS a b,← pxe]; /-> ⊢ ip (ll i) (ll j) = ip (lb i) (lb j) * pm i j ^ 2 * (60 - 80 * (lo i 0 * lo j 0 / (lo i 0 + lo j 0) * ‖LP i - LP j‖ ^ 2) + 16 * (lo i 0 * lo j 0 / (lo i 0 + lo j 0) * ‖LP i - LP j‖ ^ 2) ^ 2) -/ exact gU a b _ _
lemma lbp (x) : lb i x*lb j x=exp (-px i j)*ga (lo i 0+lo j 0) (cen (lo i 0) (lo j 0) (LP i) (LP j)) x := by rw [← pxe]; /-> ⊢ lb i x * lb j x = rexp (-(lo i 0 * lo j 0 / (lo i 0 + lo j 0) * ‖LP i - LP j‖ ^ 2)) * … -/ exact gprod a b _ _ _
lemma eV (z) : Integrable (fun x => lb i x*lb j x*‖x-zz z‖⁻¹) ∧ ∫ x, lb i x*lb j x*‖x-zz z‖⁻¹=mS i j*fV (pp i j) (pD i j z) := by
  refine ⟨((gab a _).mul (gab b _)).dv _,?_⟩
  --> ⊢ ∫ (x : Space), lb i x * lb j x * ‖x - zz z‖⁻¹ = mS i j * fV (pp i j) (pD i j z)
  simp only [lbp a b,← div_eq_mul_inv,mul_div_assoc,integral_const_mul]
  --> ⊢ rexp (-px i j) * ∫ (a : Space), ga (lo i 0 + lo j 0) (cen (lo i 0) (lo j 0) (LP i) (LP j)) a / ‖a - zz z‖ = mS i j * fV (pp i j) (pD i j z)
  rw [gaV (add_pos a b),pDe,← mul_assoc]; /-> ⊢ rexp (-px i j) * √(π / (lo i 0 + lo j 0)) ^ 3 * (2 * √(lo i 0 + lo j 0) / √π * bo 0 ((lo i 0 + lo j 0) * pD i j z)) = mS i j * fV (pp i j) (pD i j z) -/ rfl
lemma eR (z) : Integrable (fun x => lb i x*lb j x*‖x-zz z‖) ∧ ∫ x, lb i x*lb j x*‖x-zz z‖=mS i j*fR (pp i j) (pD i j z) := by
  simp only [lbp a b,mul_assoc,integral_const_mul]
  --> ⊢ Integrable (fun x => rexp (-px i j) * (ga (lo i 0 + lo j 0) (cen (lo i 0) (lo j 0) (LP i) (LP j)) x * ‖x - zz z‖)) volume ∧ rexp (-px i j) * ∫ (a : Space), ga (lo i 0 + lo j 0) (cen (lo i 0) (lo j 0) (LP i) (LP j)) a * ‖a - zz z‖ = mS i j * fR (pp i j) (pD i j z)
  refine ⟨(gaR (add_pos a b) _ _).1.const_mul _,?_⟩
  --> ⊢ rexp (-px i j) * ∫ (a : Space), ga (lo i 0 + lo j 0) (cen (lo i 0) (lo j 0) (LP i) (LP j)) a * ‖a - zz z‖ = mS i j * fR (pp i j) (pD i j z)
  rw [(gaR (add_pos a b) _ _).2,pDe,← mul_assoc]; /-> ⊢ rexp (-px i j) * √(π / (lo i 0 + lo j 0)) ^ 3 * kR (lo i 0 + lo j 0) (pD i j z) = mS i j * fR (pp i j) (pD i j z) -/ rfl
end
def mv (t : Finset ℕ) (A : ℕ → ℕ → ℝ) (w : ℕ → ℝ) (i : ℕ) := ∑ a∈t, w a*A i a
lemma mvs (s t A w) (f : ℕ → ℝ) : ∑ i∈s, mv t A w i*f i=∑ a∈t, w a*∑ i∈s, A i a*f i := by
  simp only [mv,sum_mul,mul_sum,mul_assoc]; /-> ⊢ ∑ i ∈ s, ∑ x ∈ t, w x * (A i x * f i) = ∑ x ∈ t, ∑ i ∈ s, w x * (A i x * f i) -/ exact sum_comm
lemma cgc (s t A B m w) : cg s (mv t A w) m (mv t B w)=cg t w (fun a b => ∑ i∈s, A i a*∑ j∈s, m i j*B j b) w := by
  simp only [cg,mvs]; congr! 2; simp only [mul_sum]; rw [sum_comm]; congr! 3; /-> x✝³ : ℕ;  a✝³ : x✝³ ∈ t;  x✝² : ℕ;  a✝² : x✝² ∈ t;  x✝¹ : ℕ;  a✝¹ : x✝¹ ∈ s;  x✝ : ℕ;  a✝ : x✝ ∈ s  ⊢ A x✝¹ x✝³ * (w x✝² * (B x✝ x✝² * m x✝¹ x✝)) = w x✝² * (A x✝¹ x✝³ * (m x✝¹ x✝ * B x✝ x✝²)) -/ ring
lemma psdc {n m} (h : psd n m) (w) : 0≤ cg (range n) w m w := by
  refine (h w).trans_eq ?_; simp only [cg,mul_sum]; congr! 2; /-> a✝¹ : x✝¹ ∈ range n;  a✝ : x✝ ∈ range n  ⊢ w x✝¹ * m x✝¹ x✝ * w x✝ = w x✝¹ * (w x✝ * m x✝¹ x✝) -/ ring
lemma cga (s : Finset ℕ) (w) (A B : ℕ → ℕ → ℝ) : cg s w (fun a b => A a b+B a b) w=cg s w A w+cg s w B w := by simp [cg,mul_add,sum_add_distrib]
lemma cgs (s : Finset ℕ) (w) (A B : ℕ → ℕ → ℝ) : cg s w (fun a b => A a b-B a b) w=cg s w A w-cg s w B w := by simp [cg,mul_sub]
lemma cgm (s : Finset ℕ) (w c) (A : ℕ → ℕ → ℝ) : cg s w (fun a b => c*A a b) w=c*cg s w A w := by simp only [cg,mul_sum]; congr! 2; /-> x✝¹ : ℕ;  a✝¹ : x✝¹ ∈ s;  x✝ : ℕ;  a✝ : x✝ ∈ s  ⊢ w x✝¹ * (w x✝ * (c * A x✝¹ x✝)) = c * (w x✝¹ * (w x✝ * A x✝¹ x✝)) -/ ring
lemma cgv (s : Finset ℕ) (w c) (A : ℕ → ℕ → ℝ) : cg s w (fun a b => A a b/c) w=cg s w A w/c := by simp only [div_eq_inv_mul,cgm]
lemma cgd (s : Finset ℕ) (w e : ℕ → ℝ) : cg s w (fun a b => if a=b then e a else 0) w=∑ a∈s, e a*w a^2 := sum_congr rfl fun i h => by simp [h]; /-> ⊢ w i * (w i * e i) = e i * w i ^ 2 -/ ring
lemma cg1 (s w) : cg s w dl w=∑ a∈s, w a^2 := sum_congr rfl fun i h => by simp [dle,h]; /-> ⊢ w i * w i = w i ^ 2 -/ ring
lemma lpos (F : Facts) : ∀ i∈range NB, 0<lo i 0 := fun i h => F.1.1 i (mem_range.1 h)
lemma lpos' (F : Facts) : ∀ i∈range NL, 0<lo i 0 := fun i h => F.1.1 i ((mem_range.1 h).trans_le F.1.2)
lemma orbe (F : Facts) {a} (h : a∈range no) : orb a=lc (range NB) (phx · a) lb := by
  ext x; /-> x : Space  ⊢ orb a x = lc (range NB) (fun x => phx x a) lb x -/ refine sum_subset_zero_on_sdiff (range_mono F.1.2) ?_ ?_ <;> intro i k <;> simp only [mem_sdiff,mem_range] at h k <;> simp [phx,h,k]
lemma gram (F : Facts) (w) : BI (lc (range no) w orb) ∧ ip (lc (range no) w orb) (lc (range no) w orb) ≤ ∑ a∈range no, w a^2 := by
  have p := lpos F
  --> p : ∀ i ∈ range NB, 0 < lo i 0
  have b i h : BI (lb i) := gab (p i h) _
  have e : lc (range no) w orb=lc (range NB) (mv (range no) phx w) lb := by
    ext x; rw [lc,lc,mvs]; /-> x : Space  ⊢ ∑ i ∈ range no, w i * orb i x = ∑ a ∈ range no, w a * ∑ i ∈ range NB, phx i a * lb i x -/ exact sum_congr rfl fun a h => by rw [orbe F h]; /-> a : ℕ;  h : a ∈ range no  ⊢ w a * lc (range NB) (fun x => phx x a) lb x = w a * ∑ i ∈ range NB, phx i a * lb i x -/ rfl
  rw [e,ipb b b fun i h j k => eS (p i h) (p j k),cgc]
  --> ⊢ BI (lc (range NB) (mv (range no) phx w) lb) ∧ cg (range no) w (fun a b => ∑ i ∈ range NB, phx i a * ∑ j ∈ range NB, mS i j * phx j b) w ≤ ∑ a ∈ range no, w a ^ 2
  have := psdc F.2.2.1 w
  --> this : 0 ≤ cg (range no) w (fun a b => dl a b - cph a b) w
  rw [cgs,cg1] at this; /-> this : 0 ≤ ∑ a ∈ range no, w a ^ 2 - cg (range no) w cph w -/ exact ⟨lcb b _,sub_nonneg.1 this⟩
def h1b (u : Space → ℝ) := iT u u/2-7*iV (zz (-0.175)) u u-iV (zz 1.225) u u+4.1*ip u u
lemma onebody (F : Facts) {u} (su : Sm u) : ∑ a∈range no, d a*ip u (orb a)^2 ≤ h1b u := by
  have p := lpos F
  --> p : ∀ i ∈ range NB, 0 < lo i 0
  have s i h : Sm (lb i) := gasm (p i h) _
  have b i h := (s i h).b
  --> b : ∀ i ∈ range NB, BI (lb i)
  have l i h : BI (ll i) := lapb (p i h) _
  obtain ⟨v1,i1,c1⟩ := cnts cnt3 (k:=2.56) (by norm_num) (zz (-0.175))
  --> v1 : Fin 14 → Space → ℝ;  i1 : ∀ (i : Fin 14), Integrable (v1 i) volume
  --> c1 : ∀ (u X : Space → ℝ), Sm u → Sm X → (∀ (i : Fin 14), ip X (v1 i) = ip u (v1 i)) → 2 * 2.56 * (↑3 + 1) * (iV (zz (-0.175)) u u - 2 * iV (zz (-0.175)) u X + iV (zz (-0.175)) X X) ≤ iT u u - 2 * iT u X + iT X X + 2.56 ^ 2 * (ip u u - 2 * ip u X + ip X X)
  obtain ⟨v2,i2,c2⟩ := cnts cnt1 (k:=2.6) (by norm_num) (zz 1.225)
  --> v2 : Fin 1 → Space → ℝ;  i2 : ∀ (i : Fin 1), Integrable (v2 i) volume
  --> c2 : ∀ (u X : Space → ℝ), Sm u → Sm X → (∀ (i : Fin 1), ip X (v2 i) = ip u (v2 i)) → 2 * 2.6 * (↑1 + 1) * (iV (zz 1.225) u u - 2 * iV (zz 1.225) u X + iV (zz 1.225) X X) ≤ iT u u - 2 * iT u X + iT X X + 2.6 ^ 2 * (ip u u - 2 * ip u X + ip X X)
  let t := range (no+15)
  let M (k : Fin 14⊕Fin 1) (a : ℕ) := ∑ i∈range NB, XX (k.elim (fun _ => 0) fun _ => 1) i a*ip (lb i) (k.elim v1 v2)
  have S := ipb b b fun i h j k => eS (p i h) (p j k)
  --> S : ∀ (c e : ℕ → ℝ), ip (lc (range NB) c lb) (lc (range NB) e lb) = cg (range NB) c mS e
  have T := ipb b l fun i h j k => eT (p i h) (p j k)
  --> T : ∀ (c e : ℕ → ℝ), ip (lc (range NB) c lb) (lc (range NB) e ll) = cg (range NB) c mT e
  have U := ipb l l fun i h j k => eU (p i h) (p j k)
  --> U : ∀ (c e : ℕ → ℝ), ip (lc (range NB) c ll) (lc (range NB) e ll) = cg (range NB) c mU e
  have V z := bil fun i h j k => eV (p i h) (p j k) z
  --> V : ∀ (z : ℝ) (c e : ℕ → ℝ), Integrable (fun x => lc (range NB) c lb x * lc (range NB) e lb x * ‖x - zz z‖⁻¹) volume ∧ ∫ (x : Space), lc (range NB) c lb x * lc (range NB) e lb x * ‖x - zz z‖⁻¹ = cg (range NB) c (fun i j => mS i j * fV (pp i j) (pD i j z)) e
  have R z := bil fun i h j k => eR (p i h) (p j k) z
  --> R : ∀ (z : ℝ) (c e : ℕ → ℝ), Integrable (fun x => lc (range NB) c lb x * lc (range NB) e lb x * ‖x - zz z‖) volume ∧ ∫ (x : Space), lc (range NB) c lb x * lc (range NB) e lb x * ‖x - zz z‖ = cg (range NB) c (fun i j => mS i j * fR (pp i j) (pD i j z)) e
  have ib {u} (a : Sm u) c : iT u (lc (range NB) c lb)=ip u (lc (range NB) c ll) := by
    simp only [iT,lcd s,ipl a.b l,fun k => ipl (a.g k) fun i h => (s i h).g k]
    --> ⊢ ∑ x, ∑ i ∈ range NB, c i * ip (dd x u) (dd x (lb i)) = ∑ i ∈ range NB, c i * ip u (ll i)
    rw [sum_comm]; /-> ⊢ ∑ y ∈ range NB, ∑ x, c y * ip (dd x u) (dd x (lb y)) = ∑ i ∈ range NB, c i * ip u (ll i) -/ exact sum_congr rfl fun i h => by rw [← mul_sum]; /-> i : ℕ;  h : i ∈ range NB  ⊢ c i * ∑ i_1, ip (dd i_1 u) (dd i_1 (lb i)) = c i * ip u (ll i) -/ exact congrArg _ (gibp a (p i h) _)
  have K u (a : Sm u) (w : ℕ → ℝ) (hw : ∀ i<no, w i=ip u (orb i)) (o : ∀ k, ∑ a∈t, w a*M k a=ip u (k.elim v1 v2)) : ∑ a∈range no, d a*ip u (orb a)^2+0.001*∑ i∈range 15, w (no+i)^2 ≤ h1b u := by
    let X A := lc (range NB) (mv t A w) lb
    let L A := lc (range NB) (mv t A w) ll
    have sx A : Sm (X A) := lcs s _
    have e A v (h : Integrable v) : ip (X A) v=∑ a∈t, w a*∑ i∈range NB, A i a*ip (lb i) v := by
      rw [← mvs]; simp only [ip,X,lc,sum_mul,mul_assoc]
      --> ⊢ ∫ (x : Space), ∑ x_1 ∈ range NB, mv t A w x_1 * (lb x_1 x * v x) = ∑ i ∈ range NB, mv t A w i * ∫ (x : Space), lb i x * v x
      exact (lci (fun i k => ⟨(b i k).mi h,rfl⟩) _).2
    have a1 := c1 u _ a (sx (XX 0)) fun i => (e _ _ (i1 i)).trans (o (.inl i))
    --> a1 : 2 * 2.56 * (↑3 + 1) * (iV (zz (-0.175)) u u - 2 * iV (zz (-0.175)) u (X (XX 0)) + iV (zz (-0.175)) (X (XX 0)) (X (XX 0))) ≤ iT u u - 2 * iT u (X (XX 0)) + iT (X (XX 0)) (X (XX 0)) + 2.56 ^ 2 * (ip u u - 2 * ip u (X (XX 0)) + ip (X (XX 0)) (X (XX 0)))
    have a2 := c2 u _ a (sx (XX 1)) fun i => (e _ _ (i2 i)).trans (o (.inr i))
    --> a2 : 2 * 2.6 * (↑1 + 1) * (iV (zz 1.225) u u - 2 * iV (zz 1.225) u (X (XX 1)) + iV (zz 1.225) (X (XX 1)) (X (XX 1))) ≤ iT u u - 2 * iT u (X (XX 1)) + iT (X (XX 1)) (X (XX 1)) + 2.6 ^ 2 * (ip u u - 2 * ip u (X (XX 1)) + ip (X (XX 1)) (X (XX 1)))
    have r1 := resid a.b (sx (XX 0)).b (sx (XX 2)).b _ (R (-0.175) _ _).1 0.68 7.68
    --> r1 : 0 ≤ 0.68 ^ 2 * iV (zz (-0.175)) u u - 2 * 0.68 * 7.68 * iV (zz (-0.175)) u (X (XX 0)) + 7.68 ^ 2 * iV (zz (-0.175)) (X (XX 0)) (X (XX 0)) + 2 * 0.68 * ip u (X (XX 2)) - 2 * 7.68 * ip (X (XX 2)) (X (XX 0)) + iR (zz (-0.175)) (X (XX 2)) (X (XX 2))
    have r2 := resid a.b (sx (XX 1)).b (sx (XX 3)).b _ (R 1.225 _ _).1 0.3 1.3
    --> r2 : 0 ≤ 0.3 ^ 2 * iV (zz 1.225) u u - 2 * 0.3 * 1.3 * iV (zz 1.225) u (X (XX 1)) + 1.3 ^ 2 * iV (zz 1.225) (X (XX 1)) (X (XX 1)) + 2 * 0.3 * ip u (X (XX 3)) - 2 * 1.3 * ip (X (XX 3)) (X (XX 1)) + iR (zz 1.225) (X (XX 3)) (X (XX 3))
    have r3 := resid2 (g:=L be) a.b (sx al).b (lcb l _) 0.7974
    --> r3 : 0 ≤ 0.7974 ^ 2 * ip u u + 2 * 0.7974 * (ip u (X al) + ip u (L be)) + ip (X al) (X al) + 2 * ip (X al) (L be) + ip (L be) (L be)
    have q := psdc F.2.1 w
    --> q : 0 ≤ cg (range (no + 15)) w (fun a b => (2 * if a < no then bb a b else 0) - mQ a b - if a = b then if a < no then d a else 1e-3 else 0) w
    simp only [mQ,cgs,cga,cgm,cgv,cgd] at q
    have ecT1 : iT (X (XX 0)) (X (XX 0))=cg (range (no+15)) w cT1 w := ((ib (sx _) _).trans (T _ _)).trans (cgc _ _ _ _ _ _)
    have ecS1 : ip (X (XX 0)) (X (XX 0))=cg (range (no+15)) w cS1 w := (S _ _).trans (cgc _ _ _ _ _ _)
    have ecX1 : ip (X (XX 2)) (X (XX 0))=cg (range (no+15)) w cX1 w := (S _ _).trans (cgc _ _ _ _ _ _)
    have ecV1 : iV (zz (-0.175)) (X (XX 0)) (X (XX 0))=cg (range (no+15)) w cV1 w := ((V (-0.175) _ _).2).trans (cgc _ _ _ _ _ _)
    have ecR1 : iR (zz (-0.175)) (X (XX 2)) (X (XX 2))=cg (range (no+15)) w cR1 w := ((R (-0.175) _ _).2).trans (cgc _ _ _ _ _ _)
    have ecT2 : iT (X (XX 1)) (X (XX 1))=cg (range (no+15)) w cT2 w := ((ib (sx _) _).trans (T _ _)).trans (cgc _ _ _ _ _ _)
    have ecS2 : ip (X (XX 1)) (X (XX 1))=cg (range (no+15)) w cS2 w := (S _ _).trans (cgc _ _ _ _ _ _)
    have ecX2 : ip (X (XX 3)) (X (XX 1))=cg (range (no+15)) w cX2 w := (S _ _).trans (cgc _ _ _ _ _ _)
    have ecV2 : iV (zz 1.225) (X (XX 1)) (X (XX 1))=cg (range (no+15)) w cV2 w := ((V 1.225 _ _).2).trans (cgc _ _ _ _ _ _)
    have ecR2 : iR (zz 1.225) (X (XX 3)) (X (XX 3))=cg (range (no+15)) w cR2 w := ((R 1.225 _ _).2).trans (cgc _ _ _ _ _ _)
    have ecaa : ip (X al) (X al)=cg (range (no+15)) w caa w := (S _ _).trans (cgc _ _ _ _ _ _)
    have ecab : ip (X al) (L be)=cg (range (no+15)) w cab w := (T _ _).trans (cgc _ _ _ _ _ _)
    have ecbb : ip (L be) (L be)=cg (range (no+15)) w cbb w := (U _ _).trans (cgc _ _ _ _ _ _)
    have f1 : ip u (L be)=0.375*iT u (X (XX 0))+0.125*iT u (X (XX 1)) := by
      simp only [X,L,ib a,ipl a.b l,mvs,be,mul_sum,← sum_add_distrib]; congr! 2; /-> x✝¹ : ℕ;  a✝¹ : x✝¹ ∈ t;  x✝ : ℕ;  a✝ : x✝ ∈ range NB  ⊢ w x✝¹ * ((0.375 * XX 0 x✝ x✝¹ + 0.125 * XX 1 x✝ x✝¹) * ip u (ll x✝)) = 0.375 * (w x✝¹ * (XX 0 x✝ x✝¹ * ip u (ll x✝))) + 0.125 * (w x✝¹ * (XX 1 x✝ x✝¹ * ip u (ll x✝))) -/ ring
    have f2 : ip u (X al)=2.4576*ip u (X (XX 0))+0.845*ip u (X (XX 1))-ip u (X (XX 2))-ip u (X (XX 3))-ip u (X fun i b => ∑ a∈range no, phx i a*bb a b) := by
      simp only [X,ipl a.b b,mvs,al,mul_sum,← sum_add_distrib,← sum_sub_distrib]; congr! 2; ring
    have f3 : cg (range (no+15)) w (fun a b => if a<no then bb a b else 0) w=ip u (X fun i b => ∑ a∈range no, phx i a*bb a b) := by
      trans ∑ a∈range no, (∑ i∈range NB, phx i a*ip u (lb i))*∑ j∈t, w j*bb a j
      --> ⊢ … = ∑ a ∈ range no, (∑ i ∈ range NB, phx i a * ip u (lb i)) * ∑ j ∈ t, w j * bb a j
      · rw [cg,sum_range_add _ no 15]; simp only [show ∀ x, ¬no+x<no by omega,if_false,mul_zero,sum_const_zero,add_zero]
        --> ⊢ (∑ x ∈ range no, w x * ∑ j ∈ range (no + 15), w j * if x < no then bb x j else 0) = …
        exact sum_congr rfl fun i h => by simp only [mem_range.1 h,if_true,hw i (mem_range.1 h),orbe F h,ipl a.b b,t]
      --> ⊢ ∑ a ∈ range no, (∑ i ∈ range NB, phx i a * ip u (lb i)) * ∑ j ∈ t, w j * bb a j = …
      · simp only [sum_mul_sum]; simp only [X,ipl a.b b,mv,mul_sum,sum_mul]; rw [sum_comm]; refine sum_congr rfl fun _ _ => ?_; rw [sum_comm]; congr! 2; /-> x✝³ : ℕ;  x✝² : x✝³ ∈ range NB;  x✝¹ : ℕ;  a✝¹ : x✝¹ ∈ t;  x✝ : ℕ;  a✝ : x✝ ∈ range no  ⊢ phx x✝³ x✝ * ip u (lb x✝³) * (w x✝¹ * bb x✝ x✝¹) = w x✝¹ * (phx x✝³ x✝ * bb x✝ x✝¹) * ip u (lb x✝³) -/ ring
    have f4 : ∑ a∈range (no+15), (if a<no then d a else 0.001)*w a^2=∑ a∈range no, d a*ip u (orb a)^2+0.001*∑ i∈range 15, w (no+i)^2 := by
      rw [sum_range_add,mul_sum]; congr 1 <;> refine sum_congr rfl fun i h => ?_
      --> i : ℕ;  h : i ∈ range no  ⊢ (if i < no then d i else 1e-3) * w i ^ 2 = d i * ip u (orb i) ^ 2
      · simp [mem_range.1 h,hw]
      --> i : ℕ;  h : i ∈ range 15
      --> ⊢ (if no + i < no then d (no + i) else 1e-3) * w (no + i) ^ 2 = 1e-3 * w (no + i) ^ 2
      · simp
    unfold h1b; push_cast at a1 a2; rw [show (0.68:ℝ)=17/25 by norm_num,show (0.3:ℝ)=3/10 by norm_num,show (0.7974:ℝ)=3987/5000 by norm_num] at q
    --> a1 : 2 * 2.56 * (3 + 1) * … ≤ …;  a2 : 2 * 2.6 * (1 + 1) * … ≤ …
    --> ⊢ … ≤ iT u u / 2 - 7 * iV (zz (-0.175)) u u - iV (zz 1.225) u u + 4.1 * ip u u
    linarith only [a1,a2,r1,r2,r3,q,f1,f2,f3,f4,ecT1,ecT2,ecS1,ecS2,ecX1,ecX2,ecV1,ecV2,ecR1,ecR2,ecaa,ecab,ecbb]
  obtain ⟨w,x,y⟩ := solv (by simp) no M (fun w x y i h => by
    --> w : ℕ → ℝ;  x : ∀ a < no, w a = 0;  y : ∀ (k : Fin 14 ⊕ Fin 1), ∑ a ∈ range (no + 15), w a * M k a = 0
    --> i : ℕ;  h : i < 15  ⊢ w (no + i) = 0
    have := K (fun _ => 0) (lcs (s:=∅) (f:=lb) (by simp) 0) w (by simpa [ip] using x) (by simpa [ip,t] using y)
    --> this : ∑ a ∈ range no, d a * ip (fun x => 0) (orb a) ^ 2 + 1e-3 * ∑ i ∈ range 15, w (no + i) ^ 2 ≤ h1b fun x => 0
    simp [h1b,iT,iV,ip,dd] at this
    --> this : 1e-3 * ∑ i ∈ range 15, w (no + i) ^ 2 ≤ 0
    have k := single_le_sum (fun i _ => sq_nonneg (w (no+i))) (mem_range.2 h)
    --> k : w (no + i) ^ 2 ≤ ∑ x ∈ range 15, w (no + x) ^ 2
    exact (sq_nonpos_iff _).1 (by linarith)) (fun i => ip u (orb i)) fun k => ip u (k.elim v1 v2)
  --> w : ℕ → ℝ;  x : ∀ i < no, w i = ip u (orb i)
  --> y : ∀ (k : Fin 14 ⊕ Fin 1), ∑ a ∈ range (no + 15), w a * M k a = ip u (Sum.elim v1 v2 k)
  exact le_trans (le_add_of_nonneg_right (by positivity)) (K u su w x y)
end
end
section
open MeasureTheory Real Finset
noncomputable section
def mu (R : ℝ) : Measure Space := volume.restrict (Metric.closedBall 0 R)
instance (R) : IsFiniteMeasure (mu R) := isFiniteMeasure_restrict.2 measure_closedBall_lt_top.ne
def J (R : ℝ) (f : Space → ℝ) := ∫ x, f x ∂mu R
section
variable {R : ℝ}
lemma Ji {f : Space → ℝ} (h : Continuous f) : Integrable f (mu R) := h.continuousOn.integrableOn_compact (isCompact_closedBall _ _)
lemma Ji2 {f : Space×Space → ℝ} (h : Continuous f) : Integrable f ((mu R).prod (mu R)) := by
  rw [mu,Measure.prod_restrict]; exact h.continuousOn.integrableOn_compact ((isCompact_closedBall _ _).prod (isCompact_closedBall _ _))
@[fun_prop] lemma Jc {X : Type} [TopologicalSpace X] {f : X → Space → ℝ} (h : Continuous fun p : X×Space => f p.1 p.2) : Continuous fun x => J R (f x) := by
  have : Continuous fun g : C(Space,ℝ) => J R g := by
    rw [← continuousOn_univ]
    --> ⊢ ContinuousOn (fun g => J R ⇑g) Set.univ
    exact (continuous_iff_continuousAt.2 fun g => by
      --> g : C(Space, ℝ)  ⊢ ContinuousAt (fun g => J R ⇑g) g
      have K := isCompact_closedBall (0:Space) R
      --> K : IsCompact (Metric.closedBall 0 R)
      have U := Metric.tendstoUniformlyOn_iff.1 (ContinuousMap.tendsto_iff_forall_isCompact_tendstoUniformlyOn.1 (Filter.tendsto_id (x:=nhds g)) _ K) 1 one_pos
      --> U : ∀ᶠ (n : C(Space, ℝ)) in nhds g, ∀ x ∈ Metric.closedBall 0 R, dist (g x) ((id n) x) < 1
      refine continuousAt_of_dominated (F:=fun (g : C(Space,ℝ)) x => g x) (μ:=mu R) (bound:=fun x => ‖g x‖+1) (.of_forall fun g => g.continuous.aestronglyMeasurable) ?_ (Ji (by fun_prop)) (.of_forall fun x => (continuous_eval_const x).continuousAt)
      --> ⊢ ∀ᶠ (x : C(Space, ℝ)) in nhds g, ∀ᵐ (a : Space) ∂mu R, ‖x a‖ ≤ ‖g a‖ + 1
      filter_upwards [U] with k h
      --> k : C(Space, ℝ);  h : ∀ x ∈ Metric.closedBall 0 R, dist (g x) ((id k) x) < 1
      --> ⊢ ∀ᵐ (a : Space) ∂mu R, ‖k a‖ ≤ ‖g a‖ + 1
      exact ae_restrict_of_forall_mem K.measurableSet fun x i => norm_le_norm_add_const_of_dist_le (by rw [dist_comm]; exact (h x i).le) : Continuous fun g : C(Space,ℝ) => J R g).continuousOn
  exact this.comp (ContinuousMap.curry ⟨_,h⟩).continuous
lemma Jsub {f g : Space → ℝ} (a : Continuous f) (b : Continuous g) : J R (fun x => f x-g x)=J R f-J R g := integral_sub (Ji a) (Ji b)
lemma Jsum {ι : Type} {s : Finset ι} {f : ι → Space → ℝ} (a : ∀ i, Continuous (f i)) : J R (fun x => ∑ i∈s, f i x)=∑ i∈s, J R (f i) := integral_finset_sum _ fun i _ => Ji (a i)
lemma Jm (c) (f : Space → ℝ) : J R (fun x => c*f x)=c*J R f := integral_const_mul _ _
lemma Jsw {f : Space → Space → ℝ} (h : Continuous fun p : Space×Space => f p.1 p.2) : J R (fun x => J R fun y => f x y)=J R fun y => J R fun x => f x y := integral_integral_swap (Ji2 h)
macro "jl" : tactic => `(tactic| simp (disch := intros; fun_prop) only [Jsub,Jsum,Jm])
def co (R : ℝ) (p u : Space → ℝ) := J R fun x => p x*u x
@[fun_prop] lemma coc {X : Type} [TopologicalSpace X] {p} {f : X → Space → ℝ} (k : Continuous p) (h : Continuous fun p : X×Space => f p.1 p.2) : Continuous fun x => co R p (f x) := by unfold co; /-> ⊢ Continuous fun x => J R fun x_1 => p x_1 * f x x_1 -/ fun_prop
lemma cosw {p q} {f : Space → Space → ℝ} (a : Continuous p) (b : Continuous q) (h : Continuous fun p : Space×Space => f p.1 p.2) : co R p (fun x => co R q fun y => f x y)=co R q fun y => co R p fun x => f x y := by
  simp only [co,← Jm]; rw [Jsw (by fun_prop)]; /-> ⊢ (J R fun y => J R fun x => p x * (q y * f x y)) = J R fun x => J R fun x_1 => q x * (p x_1 * f x_1 x) -/ simp only [mul_left_comm]
variable {s : Finset ℕ} {φ : ℕ → Space → ℝ}
def Q1 (R) (s : Finset ℕ) (φ : ℕ → Space → ℝ) (u : Space → ℝ) := J R (fun x => u x^2)-∑ a∈s, co R (φ a) u^2
def Q2 (R s φ) (f : Space → Space → ℝ) := J R (fun x => Q1 R s φ (f x))-∑ a∈s, Q1 R s φ fun y => co R (φ a) (f · y)
def Bo (R) (s : Finset ℕ) (φ : ℕ → Space → ℝ) (χ : s → Space → ℝ) (u : Space → ℝ) (z : Space) := u z-∑ a : s, χ a z*co R (φ a) u
open Matrix MatrixOrder in
lemma root (c : ∀ a, Continuous (φ a)) (g : ∀ w, J R (fun x => lc s w φ x*lc s w φ x) ≤ ∑ a∈s, w a^2) : ∃ χ : s → Space → ℝ, (∀ a, Continuous (χ a)) ∧ ∀ u, Continuous u → Q1 R s φ u=J R fun z => Bo R s φ χ u z^2 := by
  let G : Matrix s s ℝ := Matrix.of fun a b => J R fun x => φ a x*φ b x
  have e (w : s → ℝ) : J R (fun x => (∑ a : s, w a*φ a x)*∑ a : s, w a*φ a x)=w ⬝ᵥ G*ᵥw := by
    simp only [sum_mul_sum,mul_mul_mul_comm (w _) (φ _ _)]; jl
    --> ⊢ (∑ x, ∑ x_1, w x * w x_1 * _root_.J R fun x_2 => φ (↑x) x_2 * φ (↑x_1) x_2) = w ⬝ᵥ G *ᵥ w
    simp only [dotProduct,mulVec,Finset.mul_sum,G,of_apply]; congr! 2; /-> x✝¹ : ↥s;  a✝¹ : x✝¹ ∈ univ;  x✝ : ↥s;  a✝ : x✝ ∈ univ  ⊢ (w x✝¹ * w x✝ * _root_.J R fun x => φ (↑x✝¹) x * φ (↑x✝) x) = w x✝¹ * ((_root_.J R fun x => φ (↑x✝¹) x * φ (↑x✝) x) * w x✝) -/ ring
  have p : (1-G).PosSemidef := by
    refine .of_dotProduct_mulVec_nonneg (isHermitian_one.sub (by ext a b; simp [G,mul_comm])) fun w => ?_
    --> w : ↥s → ℝ  ⊢ 0 ≤ star w ⬝ᵥ (1 - G) *ᵥ w
    have := g fun a => if h : a∈s then w ⟨a,h⟩ else 0
    --> this : (_root_.J R fun x => lc s (fun a => if h : a ∈ s then w ⟨a, h⟩ else 0) φ x * lc s (fun a => if h : a ∈ s then w ⟨a, h⟩ else 0) φ x) ≤ ∑ a ∈ s, (if h : a ∈ s then w ⟨a, h⟩ else 0) ^ 2
    simp only [lc,← sum_coe_sort s,coe_mem,dite_true,Subtype.coe_eta,e] at this
    --> this : w ⬝ᵥ G *ᵥ w ≤ ∑ x, w x ^ 2
    rw [star_trivial,sub_mulVec,dotProduct_sub,one_mulVec,sub_nonneg]; /-> ⊢ w ⬝ᵥ G *ᵥ w ≤ w ⬝ᵥ w -/ simpa only [sq,dotProduct] using this
  obtain ⟨S,sp,s2⟩ : ∃ S : Matrix s s ℝ, S.PosSemidef ∧ S*S=1-G := ⟨CFC.sqrt (1-G),(CFC.sqrt_nonneg _).posSemidef,CFC.sqrt_mul_sqrt_self _ p.nonneg⟩
  obtain ⟨M,m⟩ := (PosDef.one.add_posSemidef sp).isUnit.exists_right_inv
  --> M : Matrix ↥s ↥s ℝ;  m : (1 + S) * M = 1
  refine ⟨fun a x => ∑ b : s, M b a*φ b x,fun a => by fun_prop,fun u cu => ?_⟩
  --> u : Space → ℝ;  cu : Continuous u
  --> ⊢ Q1 R s φ u = _root_.J R fun z => Bo R s φ (fun a x => ∑ b, M b a * φ (↑b) x) u z ^ 2
  let v (a : s) := co R (φ a) u
  obtain ⟨w,hw⟩ : ∃ w, w=M*ᵥv := ⟨_,rfl⟩
  have hv : v=w+S*ᵥw := by
    have : (1+S)*ᵥw=v := by rw [hw,mulVec_mulVec,m,one_mulVec]
    rw [← this,add_mulVec,one_mulVec]
  have b z : Bo R s φ (fun a x => ∑ b : s, M b a*φ b x) u z=u z-∑ a : s, w a*φ a z := by
    simp only [Bo,hw,mulVec,dotProduct,Finset.sum_mul,v]; rw [sum_comm]; congr! 3; /-> x✝¹ : ↥s;  a✝¹ : x✝¹ ∈ univ;  x✝ : ↥s;  a✝ : x✝ ∈ univ  ⊢ M x✝¹ x✝ * φ (↑x✝¹) z * co R (φ ↑x✝) u = M x✝¹ x✝ * co R (φ ↑x✝) u * φ (↑x✝¹) z -/ ring
  have k : J R (fun z => (u z-∑ a : s, w a*φ a z)^2)=J R (fun z => u z^2)-2*J R (fun z => (∑ a : s, w a*φ a z)*u z)+w ⬝ᵥ G*ᵥw := by
    rw [← e]; /-> ⊢ … = … + _root_.J R fun x => (∑ a, w a * φ (↑a) x) * ∑ a, w a * φ (↑a) x -/ exact isq (Ji (by fun_prop)) (Ji (by fun_prop)) (Ji (by fun_prop)) fun x => by ring
  have l : J R (fun z => (∑ a : s, w a*φ a z)*u z)=w ⬝ᵥ v := by simp only [Finset.sum_mul,mul_assoc]; jl; /-> ⊢ (∑ x, w x * _root_.J R fun x_1 => φ (↑x) x_1 * u x_1) = w ⬝ᵥ v -/ rfl
  have n : ∑ a∈s, co R (φ a) u^2=v ⬝ᵥ v := by rw [← sum_coe_sort]; simp only [sq]; /-> ⊢ ∑ x, co R (φ ↑x) u * co R (φ ↑x) u = v ⬝ᵥ v -/ rfl
  have o : (S*ᵥw) ⬝ᵥ (S*ᵥw)=w ⬝ᵥ w-w ⬝ᵥ G*ᵥw := by
    rw [dotProduct_mulVec,← mulVec_transpose,show Sᵀ=S from sp.1,mulVec_mulVec,s2,dotProduct_comm,sub_mulVec,one_mulVec,dotProduct_sub]
  simp only [b,k,l,Q1,n]; rw [hv]; simp only [dotProduct_add,add_dotProduct,o,dotProduct_comm (S*ᵥw) w]; /-> ⊢ (_root_.J R fun x => u x ^ 2) - (w ⬝ᵥ w + w ⬝ᵥ S *ᵥ w + (w ⬝ᵥ S *ᵥ w + (w ⬝ᵥ w - w ⬝ᵥ G *ᵥ w))) = (_root_.J R fun x => u x ^ 2) - 2 * (w ⬝ᵥ w + w ⬝ᵥ S *ᵥ w) + w ⬝ᵥ G *ᵥ w -/ ring
notation "W3" => (Fin 3 → Space) → ℝ
def rot (f : W3) : W3 := fun x => f ![x 1,x 2,x 0]
lemma rote (f x y z) : rot f ![x,y,z]=f ![y,z,x] := rfl
lemma v3 (x : Fin 3 → Space) : ![x 0,x 1,x 2]=x := by funext i; /-> i : Fin (Nat.succ 0).succ.succ  ⊢ ![x 0, x 1, x 2] i = x i -/ fin_cases i <;> rfl
lemma rot3 (f) : rot (rot (rot f))=f := funext fun x => congrArg f (v3 x)
lemma rotc {f} (h : Continuous f) : Continuous (rot f) := by unfold rot; /-> ⊢ Continuous fun x => f ![x 1, x 2, x 0] -/ fun_prop
section
variable (R φ) (f : W3)
def C2 (a b : ℕ) (z : Space) := co R (φ b) fun y => co R (φ a) fun x => f ![x,y,z]
def C3 (a b c : ℕ) := co R (φ c) fun z => C2 R φ f a b z
def N0 := J R fun x => J R fun y => J R fun z => f ![x,y,z] ^2
def N1 (a : ℕ) := J R fun y => J R fun z => co R (φ a) (fun x => f ![x,y,z])^2
def N2 (a b : ℕ) := J R fun z => C2 R φ f a b z^2
end
variable (c : ∀ a, Continuous (φ a))
include c
lemma C3r {f} (h : Continuous f) (a b e) : C3 R φ (rot f) e a b=C3 R φ f a b e := by
  simp only [C3,C2,rote]; rw [cosw (c e) (c b) (by fun_prop)]; congr 1; ext; /-> x✝ : Space  ⊢ (co R (φ a) fun y => co R (φ e) fun x => f ![y, x✝, x]) = co R (φ e) fun x => co R (φ a) fun x_1 => f ![x_1, x✝, x] -/ exact cosw (c _) (c _) (by fun_prop)
lemma N2r {f} (h : Continuous f) (a b) : N2 R φ (rot f) b a=J R fun y => co R (φ b) (fun z => co R (φ a) fun x => f ![x,y,z])^2 := by
  simp only [N2,C2,rote]; congr 1; ext; /-> x✝ : Space  ⊢ (co R (φ a) fun y => co R (φ b) fun x => f ![y, x✝, x]) ^ 2 = (co R (φ b) fun z => co R (φ a) fun x => f ![x, x✝, z]) ^ 2 -/ rw [cosw (c _) (c _) (by fun_prop)]
lemma three (g : ∀ w, J R (fun x => lc s w φ x*lc s w φ x) ≤ ∑ a∈s, w a^2) (t : Finset ℕ) (L : ℕ → ℕ → ℕ → ℝ) (d : ℕ → ℝ) {m : ℝ} (m0 : 0≤ m) (m1 : ∀ a∈s, 0≤ d a+m) {f : W3} (cf : Continuous f)
 (m2 : ∀ F∈[f,rot f,rot (rot f)], ∀ v : ℕ → ℕ → ℝ, (∀ a b, (∀ z, C2 R φ F a b z=0) → v a b=0) → 0≤∑ a∈s, ∑ b∈s, (d a+d b+m)*v a b^2+∑ k∈t, (∑ a∈s, ∑ b∈s, L k a b*v a b)^2) :
 let W F := ∑ k∈t, ∑ e∈s, (∑ a∈s, ∑ b∈s, L k a b*C3 R φ F a b e)^2
 let E F := ∑ a∈s, d a*N1 R φ F a+∑ k∈t, J R fun z => (∑ a∈s, ∑ b∈s, L k a b*C2 R φ F a b z)^2
 ∑ a∈s, ∑ b∈s, ∑ e∈s, (d a+d b+d e+m)*C3 R φ f a b e^2+(W f+W (rot (rot f))+W (rot f)) ≤ m*N0 R f+E f+E (rot f)+E (rot (rot f)) := by
  intro W E
  --> W E : ((Fin 3 → Space) → ℝ) → ℝ
  --> ⊢ ∑ a ∈ s, ∑ b ∈ s, ∑ e ∈ s, (d a + d b + d e + m) * C3 R φ f a b e ^ 2 + (W f + W (rot (rot f)) + W (rot f)) ≤ m * N0 R f + E f + E (rot f) + E (rot (rot f))
  obtain ⟨χ,cc,q⟩ := root c g
  --> χ : ↥s → Space → ℝ;  cc : ∀ (a : ↥s), Continuous (χ a)
  --> q : ∀ (u : Space → ℝ), Continuous u → Q1 R s φ u = J R fun z => Bo R s φ χ u z ^ 2
  have p1 u (h : Continuous u) : 0≤ Q1 R s φ u := by rw [q u h]; /-> ⊢ 0 ≤ J R fun z => Bo R s φ χ u z ^ 2 -/ exact integral_nonneg fun _ => sq_nonneg _
  have cm (F : Space×Space → ℝ) (h : Continuous F) a z : Bo R s φ χ (fun y => co R (φ a) fun x => F (x,y)) z=co R (φ a) fun x => Bo R s φ χ (fun y => F (x,y)) z := by
    simp only [Bo,fun b => (cosw (R:=R) (f:=fun x y => F (x,y)) (c a) (c b) h).symm]
    --> ⊢ ((co R (φ a) fun x => F (x, z)) - ∑ x, χ x z * co R (φ a) fun x_1 => co R (φ ↑x) fun y => F (x_1, y)) = co R (φ a) fun x => F (x, z) - ∑ a, χ a z * co R (φ ↑a) fun y => F (x, y)
    symm; rw [co]; simp only [mul_sub,mul_sum,mul_left_comm (φ a _)]; jl; /-> ⊢ ((J R fun x => φ a x * F (x, z)) - ∑ x, χ x z * J R fun x_1 => φ a x_1 * co R (φ ↑x) fun y => F (x_1, y)) = (co R (φ a) fun x => F (x, z)) - … -/ rfl
  have e2 (F : Space×Space → ℝ) (h : Continuous F) : Q2 R s φ (fun x y => F (x,y))=J R fun z => Q1 R s φ fun x => Bo R s φ χ (fun y => F (x,y)) z := by
    conv_lhs => simp (disch := fun_prop) only [Q2,q]; simp only [cm F h]
    --> ⊢ ((J R fun x => J R fun z => Bo R s φ χ (fun y => F (x, y)) z ^ 2) - ∑ x ∈ s, J R fun z => (co R (φ x) …) ^ 2) = J R fun z => Q1 R s φ fun x => Bo R s φ χ (fun y => F (x, y)) z
    simp only [Q1,Bo]; jl; /-> ⊢ ((J R fun x => J R fun z => (F (x, z) - ∑ a, χ a z * co R (φ ↑a) fun y => F (x, y)) ^ 2) - ∑ x ∈ s, J R fun z => (co R (φ x) fun x => F (x, z) - ∑ a, χ a z * co R (φ ↑a) fun y => F (x, y)) ^ 2) = (J R fun x => J R fun x_1 => (F (x_1, x) - ∑ a, χ a x * co R (φ ↑a) fun y => F (x_1, y)) ^ 2) - ∑ x ∈ s, J R fun z => (co R (φ x) fun x => F (x, z) - ∑ a, χ a z * co R (φ ↑a) fun y => F (x, y)) ^ 2 -/ rw [Jsw (by fun_prop)]
  have p2 (F : Space×Space → ℝ) (h : Continuous F) : 0≤ Q2 R s φ (fun x y => F (x,y)) := by
    rw [e2 F h]; /-> ⊢ 0 ≤ J R fun z => Q1 R s φ fun x => Bo R s φ χ (fun y => F (x, y)) z -/ exact integral_nonneg fun z => p1 _ (by unfold Bo; /-> z : Space  ⊢ Continuous fun x => (fun y => F (x, y)) z - ∑ a, χ a z * co R (φ ↑a) fun y => F (x, y) -/ fun_prop)
  let P (F : W3) a := Q2 R s φ fun y z => co R (φ a) fun x => F ![x,y,z]
  have p3 : 0≤ J R (fun x => Q2 R s φ fun y z => f ![x,y,z])-∑ a∈s, P f a := by
    have : 0≤ J R fun z => Q2 R s φ fun x y => Bo R s φ χ (fun z => f ![x,y,z]) z := integral_nonneg fun z => p2 (fun p => Bo R s φ χ (fun z => f ![p.1,p.2,z]) z) (by unfold Bo; /-> z : Space  ⊢ Continuous fun p => (fun z => f ![p.1, p.2, z]) z - ∑ a, χ a z * co R (φ ↑a) fun z => f ![p.1, p.2, z] -/ fun_prop)
    refine this.trans_eq ?_
    --> ⊢ (J R fun z => Q2 R s φ fun x y => Bo R s φ χ (fun z => f ![x, y, z]) z) = …
    have a x := e2 (fun p => f ![x,p.1,p.2]) (by fun_prop)
    --> a : ∀ (x : Space), (Q2 R s φ fun x_1 y => f ![x, (x_1, y).1, (x_1, y).2]) = J R fun z => Q1 R s φ fun x_1 => Bo R s φ χ (fun y => f ![x, (x_1, y).1, (x_1, y).2]) z
    have b a := e2 (fun p => co R (φ a) fun x => f ![x,p.1,p.2]) (by fun_prop)
    --> b : ∀ (a : ℕ), (Q2 R s φ fun x y => co R (φ a) fun x_1 => f ![x_1, (x, y).1, (x, y).2]) = J R fun z => Q1 R s φ fun x => Bo R s φ χ (fun y => co R (φ a) fun x_1 => f ![x_1, (x, y).1, (x, y).2]) z
    have e y := cm (fun p => f ![p.1,y,p.2]) (by fun_prop)
    --> e : ∀ (y : Space) (a : ℕ) (z : Space), Bo R s φ χ (fun y_1 => co R (φ a) fun x => f ![(x, y_1).1, y, (x, y_1).2]) z = co R (φ a) fun x => Bo R s φ χ (fun y_1 => f ![(x, y_1).1, y, (x, y_1).2]) z
    dsimp only at a b e
    --> a : ∀ (x : Space), (Q2 R s φ fun x_1 y => f ![x, x_1, y]) = J R fun z => Q1 R s φ fun x_1 => Bo R s φ χ (fun y => f ![x, x_1, y]) z
    --> b : ∀ (a : ℕ), (Q2 R s φ fun x y => co R (φ a) fun x_1 => f ![x_1, x, y]) = J R fun z => Q1 R s φ fun x => Bo R s φ χ (fun y => co R (φ a) fun x_1 => f ![x_1, x, y]) z
    --> e : ∀ (y : Space) (a : ℕ) (z : Space), Bo R s φ χ (fun y_1 => co R (φ a) fun x => f ![x, y, y_1]) z = co R (φ a) fun x => Bo R s φ χ (fun y_1 => f ![x, y, y_1]) z
    simp only [P,a,b,e]; simp only [Q2]
    --> ⊢ (J R fun z => (J R fun x => Q1 R s φ fun y => …) - ∑ x ∈ s, Q1 R s φ fun y => co R (φ x) fun x => Bo R s φ χ (fun z => f ![x, y, z]) z) = (J R fun x => J R fun z => Q1 R s φ fun x_1 => Bo R s φ χ (fun y => f ![x, x_1, y]) z) - ∑ x ∈ s, J R fun z => Q1 R s φ fun x_1 => co R (φ x) fun x => Bo R s φ χ (fun y => f ![x, x_1, y]) z
    rw [Jsub,Jsum,Jsw] <;> intros <;> simp only [Q1,Bo] <;> fun_prop
  have Pe F (h : Continuous F) a : P F a=N1 R φ F a-∑ b∈s, N2 R φ (rot F) b a-∑ b∈s, (N2 R φ F a b-∑ e∈s, C3 R φ F a b e^2) := by
    simp only [P,Q2,Q1,N2r c h]; jl; rfl
  have e3 : J R (fun x => Q2 R s φ fun y z => f ![x,y,z])=N0 R f-∑ a∈s, N1 R φ (rot f) a-∑ a∈s, (N1 R φ (rot (rot f)) a-∑ b∈s, N2 R φ (rot (rot f)) a b) := by
    have k a : N1 R φ (rot (rot f)) a=J R fun x => J R fun z => co R (φ a) (fun y => f ![x,y,z])^2 := by simp only [N1,rote]; /-> ⊢ (J R fun y => J R fun z => (co R (φ a) fun x => f ![z, x, y]) ^ 2) = … -/ exact Jsw (by fun_prop)
    simp only [Q2,Q1,k]; jl; rfl
  have K F (h : Continuous F) (i : F∈[f,rot f,rot (rot f)]) : 0≤∑ a∈s, (d a+m)*P F a+(∑ a∈s, ∑ b∈s, (d a+d b+m)*(N2 R φ F a b-∑ e∈s, C3 R φ F a b e^2)+(E F-∑ a∈s, d a*N1 R φ F a-W F)) := by
    refine add_nonneg (sum_nonneg fun a k => mul_nonneg (m1 a k) (p2 (fun p => co R (φ a) fun x => F ![x,p.1,p.2]) (by fun_prop))) ?_
    --> ⊢ 0 ≤ ∑ a ∈ s, ∑ b ∈ s, (d a + d b + m) * (N2 R φ F a b - ∑ e ∈ s, C3 R φ F a b e ^ 2) + (E F - ∑ a ∈ s, d a * N1 R φ F a - W F)
    have u := m2 F i
    --> u : ∀ (v : ℕ → ℕ → ℝ), (∀ (a b : ℕ), (∀ (z : Space), C2 R φ F a b z = 0) → v a b = 0) → 0 ≤ ∑ a ∈ s, ∑ b ∈ s, (d a + d b + m) * v a b ^ 2 + ∑ k ∈ t, (∑ a ∈ s, ∑ b ∈ s, L k a b * v a b) ^ 2
    have cv a b : Continuous (C2 R φ F a b) := by unfold C2; /-> ⊢ Continuous fun z => co R (φ b) fun y => co R (φ a) fun x => F ![x, y, z] -/ fun_prop
    simp only [E,W,N2,C3,add_sub_cancel_left]
    --> ⊢ 0 ≤ ∑ a ∈ s, ∑ b ∈ s, (d a + d b + m) * ((J R fun z => C2 R φ F a b z ^ 2) - ∑ e ∈ s, (co R (φ e) fun z => C2 R φ F a b z) ^ 2) + ((∑ k ∈ t, J R fun z => (∑ a ∈ s, ∑ b ∈ s, L k a b * C2 R φ F a b z) ^ 2) - ∑ k ∈ t, ∑ e ∈ s, (∑ a ∈ s, ∑ b ∈ s, L k a b * co R (φ e) fun z => C2 R φ F a b z) ^ 2)
    generalize C2 R φ F=v at u cv
    --> v : ℕ → ℕ → Space → ℝ
    --> u : ∀ (v_1 : ℕ → ℕ → ℝ), (∀ (a b : ℕ), (∀ (z : Space), v a b z = 0) → v_1 a b = 0) → 0 ≤ ∑ a ∈ s, ∑ b ∈ s, (d a + d b + m) * v_1 a b ^ 2 + ∑ k ∈ t, (∑ a ∈ s, ∑ b ∈ s, L k a b * v_1 a b) ^ 2
    --> cv : ∀ (a b : ℕ), Continuous (v a b)
    --> ⊢ 0 ≤ ∑ a ∈ s, ∑ b ∈ s, (d a + d b + m) * ((J R fun z => v a b z ^ 2) - ∑ e ∈ s, (co R (φ e) fun z => v a b z) ^ 2) + ((∑ k ∈ t, J R fun z => (∑ a ∈ s, ∑ b ∈ s, L k a b * v a b z) ^ 2) - ∑ k ∈ t, ∑ e ∈ s, (∑ a ∈ s, ∑ b ∈ s, L k a b * co R (φ e) fun z => v a b z) ^ 2)
    have : 0≤ J R _ := integral_nonneg fun z => u (fun a b => Bo R s φ χ (v a b) z) fun a b h => by simp [Bo,co,J,h]
    --> this : 0 ≤ J R fun z => ∑ a ∈ s, ∑ b ∈ s, (d a + d b + m) * Bo R s φ χ (v a b) z ^ 2 + ∑ k ∈ t, (∑ a ∈ s, ∑ b ∈ s, L k a b * Bo R s φ χ (v a b) z) ^ 2
    have l k e : co R (φ e) (fun z => ∑ a∈s, ∑ b∈s, L k a b*v a b z)=∑ a∈s, ∑ b∈s, L k a b*co R (φ e) (v a b) := by
      simp only [co,mul_sum,mul_left_comm (φ e _)]; /-> ⊢ (J R fun x => ∑ x_1 ∈ s, ∑ x_2 ∈ s, L k x_1 x_2 * (φ e x * v x_1 x_2 x)) = ∑ a ∈ s, ∑ b ∈ s, L k a b * J R fun x => φ e x * v a b x -/ jl
    have l2 k z : ∑ a∈s, ∑ b∈s, L k a b*Bo R s φ χ (v a b) z=Bo R s φ χ (fun z => ∑ a∈s, ∑ b∈s, L k a b*v a b z) z := by
      simp only [Bo,l,mul_sub,sum_sub_distrib,mul_sum,mul_left_comm (χ _ _),sum_comm (s:=(univ : Finset s)) (t:=s)]
    refine this.trans_eq ((integral_add (Ji (by unfold Bo; fun_prop)) (Ji (by unfold Bo; fun_prop))).trans ?_)
    --> ⊢ ∫ (a : Space), ∑ a_1 ∈ s, ∑ b ∈ s, (d a_1 + d b + m) * Bo R s φ χ (v a_1 b) a ^ 2 ∂mu R + ∫ (a : Space), ∑ k ∈ t, (∑ a_1 ∈ s, ∑ b ∈ s, L k a_1 b * Bo R s φ χ (v a_1 b) a) ^ 2 ∂mu R = …
    change J R _+J R _=_
    --> ⊢ ((J R fun x => ∑ a ∈ s, ∑ b ∈ s, (d a + d b + m) * Bo R s φ χ (v a b) x ^ 2) + J R fun x => ∑ k ∈ t, (∑ a ∈ s, ∑ b ∈ s, L k a b * Bo R s φ χ (v a b) x) ^ 2) = …
    have cb a b : Continuous fun z => Bo R s φ χ (v a b) z := by unfold Bo; /-> ⊢ Continuous fun z => v a b z - ∑ a_1, χ a_1 z * co R (φ ↑a_1) (v a b) -/ fun_prop
    jl; simp only [l2]; simp (disch := fun_prop) only [← q]; /-> ⊢ (∑ x ∈ s, ∑ x_1 ∈ s, (d x + d x_1 + m) * Q1 R s φ (v x x_1) + ∑ x ∈ t, Q1 R s φ fun z => ∑ a ∈ s, ∑ b ∈ s, L x a b * v a b z) = … -/ simp only [Q1,l,sum_sub_distrib]
  have c1 := rotc cf
  --> c1 : Continuous (rot f)
  have c2 := rotc c1
  --> c2 : Continuous (rot (rot f))
  have k0 := K _ cf (by simp)
  --> k0 : 0 ≤ ∑ a ∈ s, (d a + m) * P f a + (∑ a ∈ s, ∑ b ∈ s, (d a + d b + m) * (N2 R φ f a b - ∑ e ∈ s, C3 R φ f a b e ^ 2) + (E f - ∑ a ∈ s, d a * N1 R φ f a - W f))
  have k1 := K _ c1 (by simp)
  --> k1 : 0 ≤ ∑ a ∈ s, (d a + m) * P (rot f) a + (∑ a ∈ s, ∑ b ∈ s, (d a + d b + m) * (N2 R φ (rot f) a b - ∑ e ∈ s, C3 R φ (rot f) a b e ^ 2) + (E (rot f) - ∑ a ∈ s, d a * N1 R φ (rot f) a - W (rot f)))
  have k2 := K _ c2 (by simp)
  --> k2 : 0 ≤ ∑ a ∈ s, (d a + m) * P (rot (rot f)) a + (∑ a ∈ s, ∑ b ∈ s, (d a + d b + m) * (N2 R φ (rot (rot f)) a b - ∑ e ∈ s, C3 R φ (rot (rot f)) a b e ^ 2) + (E (rot (rot f)) - ∑ a ∈ s, d a * N1 R φ (rot (rot f)) a - W (rot (rot f))))
  have x1 F : ∑ a∈s, ∑ b∈s, d a*N2 R φ F b a=∑ a∈s, ∑ b∈s, d b*N2 R φ F a b := sum_comm
  have x2 F : ∑ a∈s, ∑ b∈s, m*N2 R φ F b a=∑ a∈s, ∑ b∈s, m*N2 R φ F a b := sum_comm
  have y F (h : Continuous F) (w : ℕ → ℕ → ℕ → ℝ) : ∑ a∈s, ∑ b∈s, ∑ e∈s, w b e a*C3 R φ (rot F) a b e^2=∑ a∈s, ∑ b∈s, ∑ e∈s, w a b e*C3 R φ F a b e^2 := by
    simp only [C3r c h]; rw [sum_comm]; /-> ⊢ ∑ y ∈ s, ∑ x ∈ s, ∑ x_1 ∈ s, w y x_1 x * C3 R φ F y x_1 x ^ 2 = … -/ exact sum_congr rfl fun _ _ => sum_comm
  have p := mul_nonneg m0 p3
  --> p : 0 ≤ m * ((J R fun x => Q2 R s φ fun y z => f ![x, y, z]) - ∑ a ∈ s, P f a)
  simp only [e3,Pe _ cf,Pe _ c1,Pe _ c2,rot3,mul_sub,add_mul,mul_sum,sum_add_distrib,sum_sub_distrib] at k0 k1 k2 p ⊢
  --> p : 0 ≤ m * N0 R f - ∑ i ∈ s, m * N1 R φ (rot f) i - (∑ i ∈ s, m * N1 R φ (rot (rot f)) i - ∑ x ∈ s, ∑ i ∈ s, m * N2 R φ (rot (rot f)) x i) - (∑ i ∈ s, m * N1 R φ f i - ∑ x ∈ s, ∑ i ∈ s, m * N2 R φ (rot f) i x - (∑ x ∈ s, ∑ i ∈ s, m * N2 R φ f x i - ∑ x ∈ s, ∑ x_1 ∈ s, ∑ i ∈ s, m * C3 R φ f x x_1 i ^ 2))
  --> ⊢ ∑ x ∈ s, ∑ x_1 ∈ s, ∑ x_2 ∈ s, d x * C3 R φ f x x_1 x_2 ^ 2 + ∑ x ∈ s, ∑ x_1 ∈ s, ∑ x_2 ∈ s, d x_1 * C3 R φ f x x_1 x_2 ^ 2 + ∑ x ∈ s, ∑ x_1 ∈ s, ∑ x_2 ∈ s, d x_2 * C3 R φ f x x_1 x_2 ^ 2 + ∑ x ∈ s, ∑ x_1 ∈ s, ∑ x_2 ∈ s, m * C3 R φ f x x_1 x_2 ^ 2 + (W f + W (rot (rot f)) + W (rot f)) ≤ …
  linarith only [k0,k1,k2,p,x1 f,x1 (rot f),x1 (rot (rot f)),x2 f,x2 (rot f),x2 (rot (rot f)),y _ cf fun _ _ _ => m,y _ c1 fun _ _ _ => m,y _ cf fun a _ _ => d a,y _ c1 fun a _ _ => d a,y _ cf fun _ _ a => d a]
end
end
end
section
open MeasureTheory Real Finset
noncomputable section
open Numerics
lemma r4a (i p j q) : r4 i p j q=r4 p i j q := by
  simp only [r4,mS,px,pm,pc,pp,add_comm (lo p 0),mul_comm (lo p 0) (lo i 0),sub_sq_comm (lo p _) (lo i _),add_comm (lo p 0*_)]
lemma r4b (i p j q) : r4 i p j q=r4 j q i p := by
  unfold r4; congr 1; ring; /-> ⊢ fR (pp i p * pp j q / (pp i p + pp j q)) ((pc j q 1 - pc i p 1) ^ 2 + (pc j q 2 - pc i p 2) ^ 2 + (pc j q 3 - pc i p 3) ^ 2) = fR (pp j q * pp i p / (pp j q + pp i p)) ((pc i p 1 - pc j q 1) ^ 2 + (pc i p 2 - pc j q 2) ^ 2 + (pc i p 3 - pc j q 3) ^ 2) -/ congr 1 <;> ring
lemma r4c (i p j q) : r4 i p j q=r4 i p q j := by rw [r4b,r4a,r4b]
def Iv (f : ℕ → ℕ) := (∀ i<NL, f i<NL) ∧ ∀ i<NL, ∀ p<NL, ∀ j<NL, ∀ q<NL, r4 (f i) (f p) (f j) (f q)=r4 i p j q
lemma Iv.c {f g} (a : Iv f) (b : Iv g) : Iv fun i => f (g i) := ⟨fun i h => a.1 _ (b.1 i h),fun i h p k j l q m => (a.2 _ (b.1 i h) _ (b.1 p k) _ (b.1 j l) _ (b.1 q m)).trans (b.2 i h p k j l q m)⟩
lemma Iv.i {f} (a : Iv f) (p : Prop) [Decidable p] : Iv fun i => if p then f i else i := by
  by_cases h : p <;> simp only [h,if_true,if_false]; exact a; /-> h : ¬p  ⊢ Iv fun i => i -/ simp [Iv]
lemma ivg (F : Facts) (g) : Iv (gp g) := by
  obtain ⟨-,-,-,-,-,-,Y,S,-⟩ := F
  --> Y : ∀ i < NL, py i < NL ∧ py (py i) = i ∧ lo (py i) 0 = lo i 0 ∧ lo (py i) 1 = lo i 1 ∧ lo (py i) 2 = -lo i 2 ∧ lo (py i) 3 = lo i 3 ∧ ∀ a < no, ph (py i) a = sy a * ph i a
  --> S : ∀ i < NL, ps i < NL ∧ ps (ps i) = i ∧ lo (ps i) 0 = lo i 0 ∧ lo (ps i) 1 = lo i 2 ∧ lo (ps i) 2 = lo i 1 ∧ lo (ps i) 3 = lo i 3 ∧ ∀ a < no, ph (ps i) a = ss a * ph i (sw a)
  have y : Iv py := ⟨fun i h => (Y i h).1,fun i h p k j l q m => by
    --> i : ℕ;  h : i < NL;  p : ℕ;  k : p < NL;  j : ℕ;  l : j < NL;  q : ℕ;  m : q < NL
    --> ⊢ r4 (py i) (py p) (py j) (py q) = r4 i p j q
    have e (i) (h : i<NL) (j) (k : j<NL) : mS (py i) (py j)=mS i j := by simp only [mS,px,pm,pp,Y i h,Y j k,neg_sub_neg,sub_sq_comm (lo j 2) (lo i 2)]
    simp only [r4,e i h p k,e j l q m,pc,pp,Y i h,Y p k,Y j l,Y q m]; congr 2; ring⟩
  have s : Iv ps := ⟨fun i h => (S i h).1,fun i h p k j l q m => by
    --> i : ℕ;  h : i < NL;  p : ℕ;  k : p < NL;  j : ℕ;  l : j < NL;  q : ℕ;  m : q < NL
    --> ⊢ r4 (ps i) (ps p) (ps j) (ps q) = r4 i p j q
    have e (i) (h : i<NL) (j) (k : j<NL) : mS (ps i) (ps j)=mS i j := by simp only [mS,px,pm,pp,S i h,S j k,add_comm ((lo i 2-lo j 2)^2)]
    simp only [r4,e i h p k,e j l q m,pc,pp,S i h,S p k,S j l,S q m]; congr 2; ring⟩
  exact (s.i (g/4%2=1)).c ((y.i (g/2%2=1)).c (s.c (y.i (g%2=1))))
lemma rse (F : Facts) {i p j q} (a : i<NL) (b : p<NL) (c : j<NL) (e : q<NL) : rs (pI i p) (pI j q)=r4 i p j q := by
  have G := ivg F
  --> G : ∀ (g : ℕ), Iv (gp g)
  obtain ⟨-,-,-,A,B,-⟩ := F
  --> A : ∀ i < NL, ∀ j < NL, gi (pI i j) < 8 ∧ ca (cls (pI i j)) = gp (gi (pI i j)) (pa (pI i j)) ∧ cb (cls (pI i j)) = gp (gi (pI i j)) (pb (pI i j))
  --> B : ∀ i < NL, ∀ j < NL, pa (pI i j) = i ∧ pb (pI i j) = j ∨ pa (pI i j) = j ∧ pb (pI i j) = i
  have u {j q} (c : j<NL) (e : q<NL) : pa (pI j q)<NL ∧ pb (pI j q)<NL ∧ ∀ i p, r4 i p (pa (pI j q)) (pb (pI j q))=r4 i p j q := by
    rcases B j c q e with h|h <;> rw [h.1,h.2]
    --> h : pa (pI j q) = j ∧ pb (pI j q) = q  ⊢ j < NL ∧ q < NL ∧ ∀ (i p : ℕ), r4 i p j q = r4 i p j q
    exacts [⟨c,e,fun _ _ => rfl⟩,⟨e,c,fun _ _ => r4c ..⟩]
  have v {i p j q} (a : i<NL) (b : p<NL) (c : j<NL) (e : q<NL) : rb (pI i p) (pI j q)=r4 i p j q := by
    have r c v : ra c v=rr c v := by unfold ra rt; /-> ⊢ (if cls v ≤ c then if cls v ≤ c then rr c v else 0 else rr c v) = rr c v -/ split_ifs <;> rfl
    have x := u a b
    --> x : pa (pI i p) < NL ∧ pb (pI i p) < NL ∧ ∀ (i_1 p_1 : ℕ), r4 i_1 p_1 (pa (pI i p)) (pb (pI i p)) = r4 i_1 p_1 i p
    have y := u c e
    --> y : pa (pI j q) < NL ∧ pb (pI j q) < NL ∧ ∀ (i p : ℕ), r4 i p (pa (pI j q)) (pb (pI j q)) = r4 i p j q
    rw [rb,r,rr,(u ((G _).1 _ y.1) ((G _).1 _ y.2.1)).2.2,(A i a p b).2.1,(A i a p b).2.2,(G _).2 _ x.1 _ x.2.1 _ y.1 _ y.2.1,y.2.2,r4b,x.2.2,r4b]
  rw [rs,v a b c e,v c e a b,r4b j,ite_self]
def lb2 (i : ℕ×ℕ) (x : Space×Space) := lb i.1 x.1*lb i.2 x.2
def gem (k : ℕ) (x : Space×Space) := ∑ a∈range no, ∑ b∈range no, LG k a b*(orb b x.2*orb a x.1)
@[fun_prop] lemma gemc (k) : Continuous (gem k) := by unfold gem; /-> ⊢ Continuous fun x => ∑ a ∈ range no, ∑ b ∈ range no, LG k a b * (orb b x.2 * orb a x.1) -/ fun_prop
lemma sc3 {α β γ} (s : Finset α) (t : Finset β) (u : Finset γ) (f : α → β → γ → ℝ) : ∑ a∈s, ∑ b∈t, ∑ c∈u, f a b c=∑ b∈t, ∑ c∈u, ∑ a∈s, f a b c := by
  rw [sum_comm]; exact sum_congr rfl fun _ _ => sum_comm
macro "sg" : tactic => `(tactic| refine Finset.sum_congr rfl fun _ _ => ?_)
lemma geme (k) : gem k=lc (range NL×ˢrange NL) (fun i => g2 k i.1 i.2) lb2 := by
  ext x; simp only [gem,orb,lc,sum_product,g2,g1,lb2,mul_sum,sum_mul]
  --> x : Space × Space
  --> ⊢ ∑ x_1 ∈ range no, ∑ x_2 ∈ range no, ∑ x_3 ∈ range NL, ∑ i ∈ range NL, LG k x_1 x_2 * (ph i x_2 * lb i x.2 * (ph x_3 x_1 * lb x_3 x.1)) = ∑ x_1 ∈ range NL, ∑ x_2 ∈ range NL, ∑ x_3 ∈ range no, ∑ x_4 ∈ range no, ph x_1 x_3 * (LG k x_3 x_4 * ph x_2 x_4) * (lb x_1 x.1 * lb x_2 x.2)
  rw [← sc3]; sg; rw [← sc3]; sg; sg; sg; /-> x✝⁶ : x✝⁷ ∈ range NL;  x✝⁴ : x✝⁵ ∈ range NL;  x✝² : x✝³ ∈ range no;  x✝ : x✝¹ ∈ range no  ⊢ LG k x✝³ x✝¹ * (ph x✝⁵ x✝¹ * lb x✝⁵ x.2 * (ph x✝⁷ x✝³ * lb x✝⁷ x.1)) = ph x✝⁷ x✝³ * (LG k x✝³ x✝¹ * ph x✝⁵ x✝¹) * (lb x✝⁷ x.1 * lb x✝⁵ x.2) -/ ring
def wgt (i j p q : ℕ) : ℝ := if i<j ∨ i<p ∨ i<q then 0 else 1/(1+dl i j+dl i p+dl i q)
lemma wgm {i j p q : ℕ} (a : j≤ i) (b : p≤ i) (c : q≤ i) : wgt i j p q+wgt j i q p+wgt p q i j+wgt q p j i=1 := by
  have z {x} (h : x≤ i) : x=i ∨ (x< i ∧ ¬i<x ∧ ¬i=x) := by omega
  rcases z a with a|a <;> rcases z b with b|b <;> rcases z c with c|c <;> simp only [wgt,dl,a,b,c,lt_irrefl,or_true,true_or,or_false,if_true,if_false] <;> norm_num
lemma wgs (i j p q) : wgt i j p q+wgt j i q p+wgt p q i j+wgt q p j i=1 := by
  obtain h|h|h|h : (j≤ i ∧ p≤ i ∧ q≤ i) ∨ (i≤j ∧ q≤j ∧ p≤j) ∨ (q≤p ∧ i≤p ∧ j≤p) ∨ (p≤q ∧ j≤q ∧ i≤q) := by omega
  all_goals linarith only [wgm h.1 h.2.1 h.2.2]
def SS4 (f : ℕ → ℕ → ℕ → ℕ → ℝ) := ∑ i∈range NL, ∑ j∈range NL, ∑ p∈range NL, ∑ q∈range NL, f i j p q
lemma SS4a (f) : SS4 f=SS4 fun i j p q => f j i q p := by
  unfold SS4; rw [sum_comm]; sg; sg; /-> x✝³ : ℕ;  x✝² : x✝³ ∈ range NL;  x✝¹ : ℕ;  x✝ : x✝¹ ∈ range NL  ⊢ ∑ p ∈ range NL, ∑ q ∈ range NL, f x✝¹ x✝³ p q = ∑ p ∈ range NL, ∑ q ∈ range NL, (fun i j p q => f j i q p) x✝³ x✝¹ p q -/ exact sum_comm
lemma SS4b (f) : SS4 f=SS4 fun i j p q => f p q i j := by
  simpa only [SS4,sum_product] using sum_comm (s:=range NL×ˢrange NL) (t:=range NL×ˢrange NL) (f:=fun a b => f a.1 a.2 b.1 b.2)
lemma g4e (F : Facts) {k l} (K : k<KG) (L : l<KG) : g4 k l=SS4 fun i j p q => g2 k i j*g2 l p q*r4 i p j q := by
  have s {k} (K : k<KG) (i j) : g2 k j i=eg k*g2 k i j := by
    simp only [g2,g1,mul_sum]; rw [sum_comm]
    --> ⊢ ∑ y ∈ range no, ∑ x ∈ range no, ph j x * (LG k x y * ph i y) = ∑ x ∈ range no, ∑ i_1 ∈ range no, eg k * (ph i x * (LG k x i_1 * ph j i_1))
    refine sum_congr rfl fun a A => sum_congr rfl fun b B => ?_
    --> a : ℕ;  A : a ∈ range no;  b : ℕ;  B : b ∈ range no
    --> ⊢ ph j b * (LG k b a * ph i a) = eg k * (ph i a * (LG k a b * ph j b))
    rw [F.2.2.2.2.2.1.2 k K b (mem_range.1 B) a (mem_range.1 A)]; /-> ⊢ ph j b * (eg k * LG k a b * ph i a) = eg k * (ph i a * (LG k a b * ph j b)) -/ ring
  have e (k l) : g5 k l=SS4 fun i j p q => g2 k i j*g2 l p q*r4 i p j q*wgt i j p q := by
    simp only [g5,g3,SS4,mul_sum]
    --> ⊢ ∑ x ∈ range NL, ∑ j ∈ range NL, ∑ i ∈ range NL, g2 k x j * gh i x j l = ∑ x ∈ range NL, ∑ x_1 ∈ range NL, ∑ x_2 ∈ range NL, ∑ x_3 ∈ range NL, g2 k x x_1 * g2 l x_2 x_3 * r4 x x_2 x_1 x_3 * wgt x x_1 x_2 x_3
    refine sum_congr rfl fun i a => sum_congr rfl fun j b => sum_congr rfl fun p c => ?_
    --> i : ℕ;  a : i ∈ range NL;  j : ℕ;  b : j ∈ range NL;  p : ℕ;  c : p ∈ range NL
    --> ⊢ g2 k i j * gh p i j l = ∑ x ∈ range NL, g2 k i j * g2 l p x * r4 i p j x * wgt i j p x
    by_cases h : i<j ∨ i<p
    --> h : i < j ∨ i < p
    · simp [gh,wgt,← or_assoc,h]
    --> h : ¬(i < j ∨ i < p)
    simp only [gh,wgt,← or_assoc,h,if_false,false_or,mul_sum]
    --> ⊢ (∑ i_1 ∈ range NL, g2 k i j * if i < i_1 then 0 else if j < i ∧ p < i ∧ i_1 < i then rs (pI i p) (pI j i_1) * g2 l p i_1 else rs (pI i p) (pI j i_1) * g2 l p i_1 / (1 + dl i j + dl i p + dl i i_1)) = ∑ x ∈ range NL, g2 k i j * g2 l p x * r4 i p j x * if i < x then 0 else 1 / (1 + dl i j + dl i p + dl i x)
    refine sum_congr rfl fun q e => ?_
    --> q : ℕ;  e : q ∈ range NL
    --> ⊢ (g2 k i j * if i < q then 0 else if j < i ∧ p < i ∧ q < i then rs (pI i p) (pI j q) * g2 l p q else rs (pI i p) (pI j q) * g2 l p q / (1 + dl i j + dl i p + dl i q)) = g2 k i j * g2 l p q * r4 i p j q * if i < q then 0 else 1 / (1 + dl i j + dl i p + dl i q)
    rw [rse F (mem_range.1 a) (mem_range.1 c) (mem_range.1 b) (mem_range.1 e)]
    --> ⊢ (g2 k i j * if i < q then 0 else if j < i ∧ p < i ∧ q < i then r4 i p j q * g2 l p q else r4 i p j q * g2 l p q / (1 + dl i j + dl i p + dl i q)) = …
    split_ifs with x y
    --> x : i < q  ⊢ g2 k i j * 0 = g2 k i j * g2 l p q * r4 i p j q * 0
    · simp
    --> x : ¬i < q;  y : j < i ∧ p < i ∧ q < i
    --> ⊢ g2 k i j * (r4 i p j q * g2 l p q) = g2 k i j * g2 l p q * r4 i p j q * (1 / (1 + dl i j + dl i p + dl i q))
    · simp [dl,y.1.ne',y.2.1.ne',y.2.2.ne']; /-> ⊢ g2 k i j * (r4 i p j q * g2 l p q) = g2 k i j * g2 l p q * r4 i p j q -/ ring
    --> x : ¬i < q;  y : ¬(j < i ∧ p < i ∧ q < i)
    --> ⊢ g2 k i j * (r4 i p j q * g2 l p q / (1 + dl i j + dl i p + dl i q)) = g2 k i j * g2 l p q * r4 i p j q * (1 / (1 + dl i j + dl i p + dl i q))
    · ring
  have a := e k l
  --> a : g5 k l = SS4 fun i j p q => g2 k i j * g2 l p q * r4 i p j q * wgt i j p q
  have b := a.trans (SS4a _)
  --> b : g5 k l = SS4 fun i j p q => g2 k j i * g2 l q p * r4 j q i p * wgt j i q p
  have c := (e l k).trans (SS4b _)
  --> c : g5 l k = SS4 fun i j p q => g2 l p q * g2 k i j * r4 p i q j * wgt p q i j
  have f := c.trans (SS4a _)
  --> f : g5 l k = SS4 fun i j p q => g2 l q p * g2 k j i * r4 q j p i * wgt q p j i
  have z : g4 k l=_ := (show g4 k l=g5 k l+g5 l k+eg k*eg l*(g5 k l+g5 l k) by unfold g4; ring).trans (congrArg₂ (fun x y => x+eg k*eg l*y) (congrArg₂ (·+·) a c) (congrArg₂ (·+·) b f))
  --> z : g4 k l = ((SS4 fun i j p q => g2 k i j * g2 l p q * r4 i p j q * wgt i j p q) + SS4 fun i j p q => g2 l p q * g2 k i j * r4 p i q j * wgt p q i j) + eg k * eg l * ((SS4 fun i j p q => g2 k j i * g2 l q p * r4 j q i p * wgt j i q p) + SS4 fun i j p q => g2 l q p * g2 k j i * r4 q j p i * wgt q p j i)
  rw [z]; simp only [SS4,mul_sum,← sum_add_distrib]
  refine sum_congr rfl fun i _ => sum_congr rfl fun j _ => sum_congr rfl fun p _ => sum_congr rfl fun q _ => ?_
  --> i : ℕ;  x✝³ : i ∈ range NL;  j : ℕ;  x✝² : j ∈ range NL;  p : ℕ;  x✝¹ : p ∈ range NL;  q : ℕ
  --> x✝ : q ∈ range NL
  --> ⊢ g2 k i j * g2 l p q * r4 i p j q * wgt i j p q + g2 l p q * g2 k i j * r4 p i q j * wgt p q i j + eg k * eg l * (g2 k j i * g2 l q p * r4 j q i p * wgt j i q p + g2 l q p * g2 k j i * r4 q j p i * wgt q p j i) = g2 k i j * g2 l p q * r4 i p j q
  rw [s K i j,s L p q,r4b q j p i,r4a p i q j,r4c i p q j,r4b j q i p]
  --> ⊢ … + g2 l p q * g2 k i j * r4 i p j q * wgt p q i j + eg k * eg l * (eg k * g2 k i j * (eg l * g2 l p q) * r4 i p j q * wgt j i q p + eg l * g2 l p q * (eg k * g2 k i j) * r4 i p j q * wgt q p j i) = g2 k i j * g2 l p q * r4 i p j q
  have t {k} (K : k<KG) (i j) : eg k*(eg k*g2 k i j)=g2 k i j := by rw [← s K,← s K]
  have u := congrArg₂ (·*·) (t K i j) (t L p q)
  --> u : eg k * (eg k * g2 k i j) * (eg l * (eg l * g2 l p q)) = g2 k i j * g2 l p q
  linear_combination g2 k i j*g2 l p q*r4 i p j q*wgs i j p q+r4 i p j q*(wgt j i q p+wgt q p j i)*u
def g6 (k l : ℕ) := cg (range NL×ˢrange NL) (fun i => g2 k i.1 i.2) (fun i j => rs (pI i.1 j.1) (pI i.2 j.2)) (fun i => g2 l i.1 i.2)
lemma g6e (F : Facts) {k l} (K : k<KG) (L : l<KG) : g6 k l=g4 k l := by
  rw [g4e F K L]; simp only [g6,cg,SS4,sum_product,mul_sum]
  --> ⊢ ∑ x ∈ range NL, ∑ x_1 ∈ range NL, ∑ x_2 ∈ range NL, ∑ x_3 ∈ range NL, g2 k x x_1 * (g2 l x_2 x_3 * rs (pI x x_2) (pI x_1 x_3)) = ∑ x ∈ range NL, ∑ x_1 ∈ range NL, ∑ x_2 ∈ range NL, ∑ x_3 ∈ range NL, g2 k x x_1 * g2 l x_2 x_3 * r4 x x_2 x_1 x_3
  refine sum_congr rfl fun i a => sum_congr rfl fun j b => sum_congr rfl fun p c => sum_congr rfl fun q e => ?_
  --> i : ℕ;  a : i ∈ range NL;  j : ℕ;  b : j ∈ range NL;  p : ℕ;  c : p ∈ range NL;  q : ℕ
  --> e : q ∈ range NL  ⊢ g2 k i j * (g2 l p q * rs (pI i p) (pI j q)) = g2 k i j * g2 l p q * r4 i p j q
  rw [rse F (mem_range.1 a) (mem_range.1 c) (mem_range.1 b) (mem_range.1 e)]; /-> ⊢ g2 k i j * (g2 l p q * r4 i p j q) = g2 k i j * g2 l p q * r4 i p j q -/ ring
lemma g6p (F : Facts) : psd KG fun k l => dl k l-g6 k l := by
  have h := F.2.2.2.2.2.1.1
  --> h : psd KG fun k l => dl k l - g4 k l
  unfold psd at h ⊢
  intro v; refine (h v).trans_eq (sum_congr rfl fun i a => sum_congr rfl fun j b => ?_)
  --> v : ℕ → ℝ;  i : ℕ;  a : i ∈ range KG;  j : ℕ;  b : j ∈ range KG
  --> ⊢ v i * (fun k l => dl k l - g4 k l) i j * v j = v i * (fun k l => dl k l - g6 k l) i j * v j
  simp only [g6e F (mem_range.1 a) (mem_range.1 b)]
lemma gemR (F : Facts) (k l) : Integrable (fun x => gem k x*gem l x*‖x.1-x.2‖) ∧ ∫ x, gem k x*gem l x*‖x.1-x.2‖=g6 k l := by
  have : g6 k l=cg (range NL×ˢrange NL) (fun i => g2 k i.1 i.2) (fun i j => rs (pI i.1 j.1) (pI i.2 j.2)) (fun i => g2 l i.1 i.2) := by
    rfl
  rw [this,geme,geme]; apply bil
  --> ⊢ ∀ i ∈ range NL ×ˢ range NL, ∀ j ∈ range NL ×ˢ range NL, Integrable (fun x => lb2 i x * lb2 j x * ‖x.1 - x.2‖) volume ∧ ∫ (x : Space × Space), lb2 i x * lb2 j x * ‖x.1 - x.2‖ = rs (pI i.1 j.1) (pI i.2 j.2)
  rintro ⟨i,j⟩ h ⟨p,q⟩ m
  --> i j : ℕ;  h : (i, j) ∈ range NL ×ˢ range NL;  p q : ℕ;  m : (p, q) ∈ range NL ×ˢ range NL
  --> ⊢ Integrable (fun x => lb2 (i, j) x * lb2 (p, q) x * ‖x.1 - x.2‖) volume ∧ ∫ (x : Space × Space), lb2 (i, j) x * lb2 (p, q) x * ‖x.1 - x.2‖ = rs (pI (i, j).1 (p, q).1) (pI (i, j).2 (p, q).2)
  simp only [mem_product,mem_range] at h m
  --> h : i < NL ∧ j < NL;  m : p < NL ∧ q < NL
  have P i h := lpos' F i (mem_range.2 h)
  --> P : ∀ i < NL, 0 < lo i 0
  have a := P i h.1; have b := P p m.1; have c := P j h.2; have e := P q m.2
  --> a : 0 < lo i 0;  b : 0 < lo p 0;  c : 0 < lo j 0;  e : 0 < lo q 0
  have g := gaRR (add_pos a b) (add_pos c e) (cen (lo i 0) (lo p 0) (LP i) (LP p)) (cen (lo j 0) (lo q 0) (LP j) (LP q))
  simp only [lb2,mul_mul_mul_comm (lb i _) (lb j _) (lb p _),lbp a b,lbp c e,rse F h.1 m.1 h.2 m.2]
  have z (a b c d e : ℝ) : a*b*(c*d)*e=a*c*(b*d*e) := by ring
  simp only [z]; refine ⟨g.1.const_mul _,?_⟩
  --> ⊢ ∫ (x : Space × Space), rexp (-px i p) * rexp (-px j q) * (ga (lo i 0 + lo p 0) (cen (lo i 0) (lo p 0) (LP i) (LP p)) x.1 * ga (lo j 0 + lo q 0) (cen (lo j 0) (lo q 0) (LP j) (LP q)) x.2 * ‖x.1 - x.2‖) = r4 i p j q
  rw [integral_const_mul,g.2,← z,r4]; congr 1
  --> ⊢ kR ((lo i 0 + lo p 0) * (lo j 0 + lo q 0) / (lo i 0 + lo p 0 + (lo j 0 + lo q 0))) (‖cen (lo j 0) (lo q 0) (LP j) (LP q) - cen (lo i 0) (lo p 0) (LP i) (LP p)‖ ^ 2) = fR (pp i p * pp j q / (pp i p + pp j q)) ((pc j q 1 - pc i p 1) ^ 2 + (pc j q 2 - pc i p 2) ^ 2 + (pc j q 3 - pc i p 3) ^ 2)
  simp only [nsq,PiLp.sub_apply,cene]; rfl
lemma twobody (F : Facts) {f : Space×Space → ℝ} (c : Continuous f) (s : HasCompactSupport f) (I : Integrable fun x => f x^2*‖x.1-x.2‖⁻¹) (ae : ∀ᵐ x : Space×Space, x.1≠x.2) : ∑ k∈range KG, (∫ x, gem k x*f x)^2 ≤ ∫ x, f x^2*‖x.1-x.2‖⁻¹ := by
  let v k := ∫ x, gem k x*f x
  have a := bil (s:=range KG) (fun k _ l _ => gemR F k l) v v
  --> a : Integrable (fun x => lc (range KG) v gem x * lc (range KG) v gem x * ‖x.1 - x.2‖) volume ∧ ∫ (x : Space × Space), lc (range KG) v gem x * lc (range KG) v gem x * ‖x.1 - x.2‖ = cg (range KG) v g6 v
  have b := lci (μ:=volume) (s:=range KG) (f:=fun k x => gem k x*f x) (v:=v) (fun k _ => ⟨((gemc k).mul c).integrable_of_hasCompactSupport s.mul_left,rfl⟩) v
  --> b : Integrable (fun x => ∑ i ∈ range KG, v i * (gem i x * f x)) volume ∧ ∫ (x : Space × Space), ∑ i ∈ range KG, v i * (gem i x * f x) = ∑ i ∈ range KG, v i * v i
  have p := psdc (g6p F) v
  --> p : 0 ≤ cg (range KG) v (fun k l => dl k l - g6 k l) v
  rw [cgs,cg1] at p
  --> p : 0 ≤ ∑ a ∈ range KG, v a ^ 2 - cg (range KG) v g6 v
  have q := le_of_le_of_eq (integral_nonneg_of_ae (by
    --> ⊢ 0 ≤ᵐ[volume] fun x => f x ^ 2 * ‖x.1 - x.2‖⁻¹ - 2 * ∑ i ∈ range KG, v i * (gem i x * f x) + lc (range KG) v gem x * lc (range KG) v gem x * ‖x.1 - x.2‖
    filter_upwards [ae] with x h
    --> x : Space × Space;  h : x.1 ≠ x.2
    --> ⊢ 0 x ≤ f x ^ 2 * ‖x.1 - x.2‖⁻¹ - 2 * ∑ i ∈ range KG, v i * (gem i x * f x) + lc (range KG) v gem x * lc (range KG) v gem x * ‖x.1 - x.2‖
    have : 0<‖x.1-x.2‖ := norm_pos_iff.2 (sub_ne_zero.2 h)
    simp only [← mul_assoc,← sum_mul,lc,Pi.zero_apply]
    --> ⊢ 0 ≤ f x ^ 2 * ‖x.1 - x.2‖⁻¹ - (2 * ∑ i ∈ range KG, v i * gem i x) * f x + ((∑ i ∈ range KG, v i * gem i x) * ∑ i ∈ range KG, v i * gem i x) * ‖x.1 - x.2‖
    generalize ∑ i∈range KG, v i*gem i x=g
    --> g : ℝ  ⊢ 0 ≤ f x ^ 2 * ‖x.1 - x.2‖⁻¹ - 2 * g * f x + g * g * ‖x.1 - x.2‖
    refine le_of_le_of_eq (b:=(f x-g*‖x.1-x.2‖)^2/‖x.1-x.2‖) (by positivity) ?_
    --> ⊢ (f x - g * ‖x.1 - x.2‖) ^ 2 / ‖x.1 - x.2‖ = f x ^ 2 * ‖x.1 - x.2‖⁻¹ - 2 * g * f x + g * g * ‖x.1 - x.2‖
    field_simp; ring)) (isq I b.1 a.1 fun _ => rfl)
  --> q : 0 ≤ ((∫ (x : Space × Space), f x ^ 2 * ‖x.1 - x.2‖⁻¹) - 2 * ∫ (x : Space × Space), ∑ i ∈ range KG, v i * (gem i x * f x)) + ∫ (x : Space × Space), lc (range KG) v gem x * lc (range KG) v gem x * ‖x.1 - x.2‖
  rw [a.2,b.2] at q; simp only [← sq] at q
  --> q : 0 ≤ (∫ (x : Space × Space), f x ^ 2 * ‖x.1 - x.2‖⁻¹) - 2 * ∑ x ∈ range KG, v x ^ 2 + cg (range KG) v g6 v
  change ∑ k∈range KG, v k^2 ≤ _; /-> ⊢ ∑ k ∈ range KG, v k ^ 2 ≤ ∫ (x : Space × Space), f x ^ 2 * ‖x.1 - x.2‖⁻¹ -/ linarith
lemma half {ι} (S : Finset ι) (t : Finset ℕ) (w v : ι → ℝ) (Z : ℕ → ι → ℝ) (y) (h : ∀ i∈S, 0<w i) : 2*∑ l∈t, y l*∑ i∈S, Z l i*v i ≤ cg t y (fun l m => ∑ i∈S, Z l i*Z m i/w i) y+∑ i∈S, w i*v i^2 := by
  have a : cg t y (fun l m => ∑ i∈S, Z l i*Z m i/w i) y=∑ i∈S, (∑ l∈t, y l*Z l i)^2/w i := by
    simp only [sq,sum_mul_sum]; simp only [cg,mul_sum,sum_div]; rw [← sc3]; sg; sg; sg; /-> x✝⁵ : ι;  x✝⁴ : x✝⁵ ∈ S;  x✝³ : ℕ;  x✝² : x✝³ ∈ t;  x✝¹ : ℕ;  x✝ : x✝¹ ∈ t  ⊢ y x✝³ * (y x✝¹ * (Z x✝³ x✝⁵ * Z x✝¹ x✝⁵ / w x✝⁵)) = y x✝³ * Z x✝³ x✝⁵ * (y x✝¹ * Z x✝¹ x✝⁵) / w x✝⁵ -/ ring
  have b : ∑ l∈t, y l*∑ i∈S, Z l i*v i=∑ i∈S, (∑ l∈t, y l*Z l i)*v i := by
    simp only [mul_sum,sum_mul,mul_assoc]; /-> ⊢ ∑ x ∈ t, ∑ i ∈ S, y x * (Z x i * v i) = ∑ x ∈ S, ∑ x_1 ∈ t, y x_1 * (Z x_1 x * v x) -/ exact sum_comm
  rw [a,b,mul_sum,← sum_add_distrib]; refine sum_le_sum fun i k => ?_
  --> i : ι;  k : i ∈ S
  --> ⊢ 2 * ((∑ l ∈ t, y l * Z l i) * v i) ≤ (∑ l ∈ t, y l * Z l i) ^ 2 / w i + w i * v i ^ 2
  rw [← sub_le_iff_le_add,le_div_iff₀ (h i k)]; /-> ⊢ (2 * ((∑ l ∈ t, y l * Z l i) * v i) - w i * v i ^ 2) * w i ≤ (∑ l ∈ t, y l * Z l i) ^ 2 -/ nlinarith [sq_nonneg (∑ l∈t, y l*Z l i-w i*v i)]
lemma cert {ι κ} (S : Finset ι) (K : Finset κ) (n) (w v : ι → ℝ) (u : κ → ℝ) (Z : ℕ → ι → ℝ) (Y : ℕ → κ → ℝ) (y : ℕ → ℝ) (h : ∀ i∈S, 0<w i) (p : psd n fun l m => 32*dl l m-(∑ i∈S, Z l i*Z m i/w i+∑ k∈K, Y l k*Y m k)) (e : ∀ l<n, ∑ i∈S, Z l i*v i+∑ k∈K, Y l k*u k=32*y l) : 32*∑ l∈range n, y l^2 ≤ ∑ i∈S, w i*v i^2+∑ k∈K, u k^2 := by
  have a := half S (range n) w v Z y h
  --> a : 2 * ∑ l ∈ range n, y l * ∑ i ∈ S, Z l i * v i ≤ cg (range n) y (fun l m => ∑ i ∈ S, Z l i * Z m i / w i) y + ∑ i ∈ S, w i * v i ^ 2
  have b := half K (range n) (fun _ => 1) u Y y (by simp)
  --> b : 2 * ∑ l ∈ range n, y l * ∑ i ∈ K, Y l i * u i ≤ cg (range n) y (fun l m => ∑ i ∈ K, Y l i * Y m i / 1) y + ∑ i ∈ K, 1 * u i ^ 2
  have c := psdc p y
  --> c : 0 ≤ cg (range n) y (fun l m => 32 * dl l m - (∑ i ∈ S, Z l i * Z m i / w i + ∑ k ∈ K, Y l k * Y m k)) y
  simp only [div_one,one_mul] at b
  --> b : … ≤ cg (range n) y (fun l m => ∑ x ∈ K, Y l x * Y m x) y + ∑ x ∈ K, u x ^ 2
  rw [cgs,cgm,cg1,cga] at c
  --> c : 0 ≤ 32 * ∑ a ∈ range n, y a ^ 2 - (cg (range n) y (fun l m => ∑ i ∈ S, Z l i * Z m i / w i) y + cg (range n) y (fun l m => ∑ k ∈ K, Y l k * Y m k) y)
  have : ∑ l∈range n, y l*(∑ i∈S, Z l i*v i+∑ k∈K, Y l k*u k)=32*∑ l∈range n, y l^2 := by
    rw [mul_sum]; /-> ⊢ ∑ l ∈ range n, y l * (∑ i ∈ S, Z l i * v i + ∑ k ∈ K, Y l k * u k) = ∑ i ∈ range n, 32 * y i ^ 2 -/ exact sum_congr rfl fun l h => by rw [e l (mem_range.1 h)]; /-> l : ℕ;  h : l ∈ range n  ⊢ y l * (32 * y l) = 32 * y l ^ 2 -/ ring
  simp only [mul_add,sum_add_distrib] at this; /-> this : ∑ x ∈ range n, y x * ∑ i ∈ S, Z x i * v i + ∑ x ∈ range n, y x * ∑ k ∈ K, Y x k * u k = 32 * ∑ l ∈ range n, y l ^ 2 -/ linarith
end
end
section
open MeasureTheory Real Finset
noncomputable section
def rp (x : Fin 3 → Space) : Fin 3 → Space := ![x 1,x 2,x 0]
def rl : (Fin 3 → Space) ≃L[ℝ] (Fin 3 → Space) := (LinearEquiv.funCongrLeft ℝ Space (finRotate 3)).toContinuousLinearEquiv
lemma rle (x) : rl x=![x 1,x 2,x 0] := by funext i; /-> i : Fin 3  ⊢ rl x i = ![x 1, x 2, x 0] i -/ fin_cases i <;> rfl
lemma rotl (f) : rot f=f∘rl := by ext x; /-> x : Fin 3 → Space  ⊢ rot f x = (f ∘ ⇑rl) x -/ simp only [rot,Function.comp,rle]
lemma mpi {X Y} [MeasureSpace X] [MeasureSpace Y] {e : X ≃ᵐ Y} (m : MeasurePreserving e) (f : Y → ℝ) (g : X → ℝ) (h : ∀ x, g x=f (e x)) : (Integrable g ↔ Integrable f) ∧ ∫ x, g x=∫ x, f x := by
  obtain rfl := funext h
  --> h : ∀ (x : X), (fun x => f (e x)) x = f (e x)
  --> ⊢ (Integrable (fun x => f (e x)) volume ↔ Integrable f volume) ∧ ∫ (x : X), (fun x => f (e x)) x = ∫ (x : Y), f x
  exact ⟨m.integrable_comp_emb e.measurableEmbedding,m.integral_comp' f⟩
lemma roti (f : W3) : (Integrable (rot f) ↔ Integrable f) ∧ ∫ x, rot f x=∫ x, f x :=
  mpi (volume_measurePreserving_piCongrLeft (fun _ => Space) (finRotate 3)).symm _ _ fun x => congrArg f (by funext i; /-> i : Fin (Nat.succ 2)  ⊢ ![x 1, x 2, x 0] i = (MeasurableEquiv.piCongrLeft (fun x => Space) (finRotate 3)).symm x i -/ fin_cases i <;> rfl)
lemma spl (i : Fin 3) (g : Space×Space×Space → ℝ) (f : W3) (h : ∀ x, f x=g (x i,x (i.succAbove 0),x (i.succAbove 1))) : (Integrable f ↔ Integrable g (volume.prod volume)) ∧ ∫ x, f x=∫ x, g x ∂(volume.prod volume) :=
  mpi (e:=(MeasurableEquiv.piFinSuccAbove (fun _ => Space) i).trans ((MeasurableEquiv.refl _).prodCongr MeasurableEquiv.finTwoArrow)) (((MeasurePreserving.id volume).prod (volume_preserving_finTwoArrow Space)).comp (volume_preserving_piFinSuccAbove (fun _ => Space) i)) g f h
def HI {X} [MeasureSpace X] (f : X → ℝ) (v : ℝ) := Integrable f ∧ ∫ x, f x=v
section
variable {X : Type} [MeasureSpace X] {f g : X → ℝ} {u v : ℝ}
lemma HI.add (a : HI f u) (b : HI g v) : HI (fun x => f x+g x) (u+v) := ⟨a.1.add b.1,by rw [integral_add a.1 b.1,a.2,b.2]⟩
lemma HI.sm (a : HI f u) (c : ℝ) : HI (fun x => c*f x) (c*u) := ⟨a.1.const_mul c,by rw [integral_const_mul,a.2]⟩
lemma HI.cv (a : HI f u) (h : ∀ x, f x=g x) (k : u=v) : HI g v := funext h ▸ k ▸ a
lemma HI.of (a : Integrable f) : HI f (∫ x, f x) := ⟨a,rfl⟩
lemma HI.sum {ι} (s : Finset ι) {f : ι → X → ℝ} {v : ι → ℝ} (a : ∀ i, HI (f i) (v i)) : HI (fun x => ∑ i∈s, f i x) (∑ i∈s, v i) := …  -- left out, as it's much like another proof
end
lemma HI.p2 {f g : Space → ℝ} {u v} (a : HI f u) (b : HI g v) : HI (fun x : Space×Space => f x.1*g x.2) (u*v) := ⟨a.1.mul_prod b.1,(integral_prod_mul f g).trans (by rw [a.2,b.2])⟩
lemma HI.p3 {f : Space×Space → ℝ} {g : Space → ℝ} {u v} (a : HI f u) (b : HI g v) : HI (fun x : Fin 3 → Space => g (x 2)*f (x 0,x 1)) (v*u) := by
  have := spl 2 (fun x => g x.1*f x.2) (fun x => g (x 2)*f (x 0,x 1)) fun _ => rfl
  --> this : (Integrable (fun x => g (x 2) * f (x 0, x 1)) volume ↔ Integrable (fun x => g x.1 * f x.2) (volume.prod volume)) ∧ ∫ (x : Fin 3 → Space), g (x 2) * f (x 0, x 1) = ∫ (x : Space × Space × Space), g x.1 * f x.2 ∂volume.prod volume
  exact ⟨this.1.2 (b.1.mul_prod a.1),by rw [this.2,integral_prod_mul,a.2,b.2]⟩
lemma HI.rt {f : W3} {u} (a : HI f u) : HI (rot f) u := ⟨(roti f).1.2 a.1,(roti f).2.trans a.2⟩
lemma wcc {X} [TopologicalSpace X] [MeasureSpace X] [OpensMeasurableSpace X] {f g w : X → ℝ} (c : Continuous f) (s : HasCompactSupport f) (k : Continuous g) (p : ∀ x, g x≠0) (i : Integrable fun x => g x*w x) : Integrable fun x => f x^2*w x := by
  have C : Continuous fun x => f x*(f x/g x) := c.mul (c.div k p)
  obtain ⟨M,h⟩ := C.bounded_above_of_compact_support s.mul_right
  --> M : ℝ;  h : ∀ (x : X), ‖f x * (f x / g x)‖ ≤ M
  exact (i.bdd_mul C.aestronglyMeasurable (.of_forall h)).congr (.of_forall fun x => by have := p x; simp only []; /-> x : X;  this : g x ≠ 0  ⊢ f x * (f x / g x) * (g x * w x) = f x ^ 2 * w x -/ field_simp)
def DD (k : Fin 3) (f : W3) (x : Fin 3 → Space) := fderiv ℝ f x (Pi.single 0 (EuclideanSpace.single k 1))
lemma DDe {f : W3} (h : Differentiable ℝ f) (k x y z) : DD k f ![x,y,z]=dd k (fun x => f ![x,y,z]) x := by
  have e t : Function.update ![x,y,z] 0 t=![t,y,z] := by funext i; /-> i : Fin (Nat.succ 0).succ.succ  ⊢ Function.update ![x, y, z] 0 t i = ![t, y, z] i -/ fin_cases i <;> rfl
  have := ((h _).hasFDerivAt.comp x (hasFDerivAt_update (𝕜:=ℝ) (i:=0) ![x,y,z] x)).fderiv
  --> this : fderiv ℝ (f ∘ Function.update ![x, y, z] 0) x = fderiv ℝ f (Function.update ![x, y, z] 0 x) ∘SL ContinuousLinearMap.pi (Pi.single 0 (ContinuousLinearMap.id ℝ Space))
  simp only [Function.comp_def,e] at this
  --> this : fderiv ℝ (fun x => f ![x, y, z]) x = fderiv ℝ f ![x, y, z] ∘SL …
  rw [dd,this,DD,ContinuousLinearMap.comp_apply]; congr 1; funext i; /-> i : Fin 3  ⊢ Pi.single 0 (EuclideanSpace.single k 1) i = (ContinuousLinearMap.pi (Pi.single 0 (ContinuousLinearMap.id ℝ Space))) (ee k) i -/ fin_cases i <;> simp [ee]
def vn (x : Space) := -7*‖x-zz (-0.175)‖⁻¹-‖x-zz 1.225‖⁻¹
def den (E : ℝ) (f : W3) (x : Fin 3 → Space) := (∑ k, DD k f x^2)/2+f x^2*(‖x 0-x 1‖⁻¹+vn (x 0)-E/3)
def Fm (E f) := (∫ x, den E f x)+(∫ x, den E (rot f) x)+∫ x, den E (rot (rot f)) x
structure TF (f : W3) : Prop where
  s : ContDiff ℝ (⊤:ℕ∞) f
  k : HasCompactSupport f
section
variable {f : W3} (h : TF f)
include h
lemma TF.r : TF (rot f) := by rw [rotl]; /-> ⊢ TF (f ∘ ⇑rl) -/ exact ⟨h.s.comp rl.contDiff,h.k.comp_homeomorph rl.toHomeomorph⟩
lemma TF.w (w : Space×Space → ℝ) (i : Integrable fun x : Space×Space => ga 1 0 x.1*ga 1 0 x.2*w x) : Integrable fun x => f x^2*w (x 0,x 1) :=
  wcc (g:=fun x => ga 1 0 (x 0)*ga 1 0 (x 1)*ga 1 0 (x 2)) h.s.continuous h.k (by fun_prop) (by simp [ga]) (((HI.of i).p3 (.of (gab one_pos 0).i)).cv (fun x => by ring) rfl).1
lemma TF.i2 : Integrable fun x => f x^2*‖x 0-x 1‖⁻¹ := h.w (fun x => ‖x.1-x.2‖⁻¹) ((gab one_pos 0).d2 (gab one_pos 0))
lemma TF.i0 : Integrable fun x => f x^2 := (h.s.continuous.memLp_of_hasCompactSupport h.k).integrable_sq
lemma TF.id (E) : Integrable (den E f) := by
  have v C := HI.of (h.w (fun x => ‖x.1-C‖⁻¹) (((HI.of ((gab one_pos 0).dv C)).p2 (.of (gab one_pos 0).i)).cv (fun x => by ring) rfl).1)
  --> v : ∀ (C : Space), HI (fun x => f x ^ 2 * ‖(x 0, x 1).1 - C‖⁻¹) (∫ (x : Fin 3 → Space), f x ^ 2 * ‖(x 0, x 1).1 - C‖⁻¹)
  have t k : Integrable fun x => DD k f x^2 := (((h.s.continuous_fderiv (by simp)).clm_apply continuous_const).memLp_of_hasCompactSupport (h.k.fderiv_apply ℝ _)).integrable_sq
  exact (((((((HI.sum univ fun k => .of (t k)).sm (1/2)).add (.of h.i2)).add ((v (zz (-0.175))).sm (-7))).add ((v (zz 1.225)).sm (-1))).add ((HI.of h.i0).sm (-E/3))).cv (fun x => by simp only [den,vn]; ring) rfl).1
lemma TF.en (E) : (molecule 3 2 nuclei).energy f=Fm E f+(E+5)*∫ x, f x^2 := by
  refine (((((HI.of (h.id E)).add (HI.of (h.r.id E)).rt.rt).add (HI.of (h.r.r.id E)).rt).add ((HI.of h.i0).sm (E+5))).cv (fun x => ?_) rfl).2
  --> x : Fin 3 → Space
  --> ⊢ den E f x + rot (rot (den E (rot f))) x + rot (den E (rot (rot f))) x + (E + 5) * f x ^ 2 = kinetic (molecule 3 2 nuclei).mass f x + (molecule 3 2 nuclei).potential x * f x ^ 2
  have d (f : W3) x v : fderiv ℝ (rot f) x v=fderiv ℝ f ![x 1,x 2,x 0] (rl v) := by rw [rotl,rl.comp_right_fderiv,rle x]; /-> ⊢ (fderiv ℝ f ![x 1, x 2, x 0] ∘SL ↑rl) v = (fderiv ℝ f ![x 1, x 2, x 0]) (rl v) -/ rfl
  have a v : rl (Pi.single 0 v)=Pi.single 2 v := by rw [rle]; funext i; /-> i : Fin (Nat.succ 0).succ.succ  ⊢ ![Pi.single 0 v 1, Pi.single 0 v 2, Pi.single 0 v 0] i = Pi.single 2 v i -/ fin_cases i <;> rfl
  have b v : rl (Pi.single 2 v)=Pi.single 1 v := by rw [rle]; funext i; /-> i : Fin (Nat.succ 0).succ.succ  ⊢ ![Pi.single 2 v 1, Pi.single 2 v 2, Pi.single 2 v 0] i = Pi.single 1 v i -/ fin_cases i <;> rfl
  have N : nuclei=[(7,zz (-0.175)),(1,zz 1.225)] := rfl
  have n : ‖zz (-0.175)-zz 1.225‖=7/5 := (sq_eq_sq₀ (norm_nonneg _) (by norm_num)).1 (by rw [zzn]; /-> ⊢ (-0.175 - 1.225) ^ 2 = (7 / 5) ^ 2 -/ norm_num)
  simp only [rot,den,DD,d,a,b,molecule,kinetic,coulomb,N,nuclearRepulsion,Fin.sum_univ_three,show Iio (0:Fin 3)=∅ by decide,show Iio (1:Fin 3)={0} by decide,show Iio (2:Fin 3)={0,1} by decide]
  simp [v3,n,vn,norm_sub_rev (x 1) (x 0),norm_sub_rev (x 2) (x 1)]; ring
end
def Al (s : ℝ) (f : W3) := Pauli 2 f ∧ PureSpin 2 f ∧ HasAxialMomentum 0 f ∧ HasSign (fun r => !₂[r 0,-r 1,r 2]) s f
lemma sw01 (x : Fin 3 → Space) : x∘Equiv.swap 0 1=![x 1,x 0,x 2] := by funext i; /-> i : Fin 3  ⊢ (x ∘ ⇑(Equiv.swap 0 1)) i = ![x 1, x 0, x 2] i -/ fin_cases i <;> rfl
lemma spsum (f : W3) (x : Fin 3 → Space) : ∑ i : Fin 3 with i.val<2, f (x∘Equiv.swap i 2)=f ![x 2,x 1,x 0]+f ![x 0,x 2,x 1] := by
  rw [show ({i : Fin 3 | i.val<2} : Finset _)={0,1} by decide,sum_pair (by decide)]; /-> ⊢ f (x ∘ ⇑(Equiv.swap 0 2)) + f (x ∘ ⇑(Equiv.swap 1 2)) = f ![x 2, x 1, x 0] + f ![x 0, x 2, x 1] -/ congr 2 <;> funext i <;> fin_cases i <;> rfl
lemma cmp3 (g : Space → Space) (x : Fin 3 → Space) : g∘x=![g (x 0),g (x 1),g (x 2)] := (v3 _).symm
def rf (t : ℝ) (r : Space) := rotateAboutZ t !₂[r 0,-r 1,r 2]
lemma rzn (t x z) : ‖rotateAboutZ t x-zz z‖^2=‖x-zz z‖^2 := by
  simp only [nsq]; simp [rotateAboutZ,zz]; linear_combination (x 0^2+x 1^2)*sin_sq_add_cos_sq t
lemma rfn (t x z) : ‖rf t x-zz z‖^2=‖x-zz z‖^2 := by rw [rf,rzn]; simp only [nsq]; /-> ⊢ (!₂[x.ofLp 0, -x.ofLp 1, x.ofLp 2] - zz z).ofLp 0 ^ 2 + (!₂[x.ofLp 0, -x.ofLp 1, x.ofLp 2] - zz z).ofLp 1 ^ 2 + (!₂[x.ofLp 0, -x.ofLp 1, x.ofLp 2] - zz z).ofLp 2 ^ 2 = (x - zz z).ofLp 0 ^ 2 + (x - zz z).ofLp 1 ^ 2 + (x - zz z).ofLp 2 ^ 2 -/ simp [zz]
lemma zz0 : zz 0=0 := by ext i; fin_cases i <;> rfl
end
end
section
open MeasureTheory Real Finset
noncomputable section
def bmp : ContDiffBump (0:ℝ) := ⟨1,2,one_pos,one_lt_two⟩
def ct (x : Fin 3 → Space) : ℝ := bmp (∑ i, ‖x i‖^2)
lemma ctf : TF ct := ⟨bmp.contDiff.comp (ContDiff.sum fun i _ => (contDiff_apply ℝ Space i).norm_sq ℝ),.intro (isCompact_closedBall 0 2) fun x h => bmp.zero_of_le_dist (by
  --> ⊢ bmp.rOut ≤ dist (∑ i, ‖x i‖ ^ 2) 0
  rw [mem_closedBall_zero_iff,pi_norm_le_iff_of_nonneg (by norm_num)] at h
  --> h : ¬∀ (i : Fin 3), ‖x i‖ ≤ 2
  push_neg at h; obtain ⟨i,h⟩ := h
  --> i : Fin 3;  h : 2 < ‖x i‖
  rw [dist_zero_right]
  --> ⊢ bmp.rOut ≤ ‖∑ i, ‖x i‖ ^ 2‖
  exact le_trans (show (2:ℝ) ≤ ‖x i‖^2 by nlinarith) ((single_le_sum (f:=fun i => ‖x i‖^2) (fun _ _ => sq_nonneg _) (mem_univ i)).trans (le_abs_self _)))⟩
lemma Al.m {s f} (h : Al s f) (g : ℝ → ℝ) : Al s fun x => g (∑ i, ‖x i‖^2)*f x := by
  have p (x : Fin 3 → Space) (e : Equiv.Perm (Fin 3)) : ∑ i, ‖(x∘e) i‖^2=∑ i, ‖x i‖^2 := Equiv.sum_comp e fun i => ‖x i‖^2
  have r t x : ‖rotateAboutZ t x‖^2=‖x‖^2 := by simpa only [zz0,sub_zero] using rzn t x 0
  have y (x : Space) : ‖!₂[x 0,-x 1,x 2]‖^2=‖x‖^2 := by simp only [nsq]; /-> ⊢ ![x.ofLp 0, -x.ofLp 1, x.ofLp 2] 0 ^ 2 + ![x.ofLp 0, -x.ofLp 1, x.ofLp 2] 1 ^ 2 + ![x.ofLp 0, -x.ofLp 1, x.ofLp 2] 2 ^ 2 = x.ofLp 0 ^ 2 + x.ofLp 1 ^ 2 + x.ofLp 2 ^ 2 -/ simp
  refine ⟨fun i j a b x => ?_,fun j a x => ?_,fun t x => ?_,fun x => ?_⟩
  --> i j : Fin 3;  a : i ≠ j;  b : ↑i < 2 ↔ ↑j < 2;  x : Fin 3 → Space
  --> ⊢ (fun x => g (∑ i, ‖x i‖ ^ 2) * f x) (x ∘ ⇑(Equiv.swap i j)) = -(fun x => g (∑ i, ‖x i‖ ^ 2) * f x) x
  · simp only [p,h.1 i j a b x,mul_neg]
  --> j : Fin 3;  a : 2 ≤ ↑j;  x : Fin 3 → Space
  --> ⊢ (fun x => g (∑ i, ‖x i‖ ^ 2) * f x) x = ∑ i with ↑i < 2, (fun x => g (∑ i, ‖x i‖ ^ 2) * f x) (x ∘ ⇑(Equiv.swap i j))
  · simp only [p,← mul_sum,← h.2.1 j a x]
  --> t : ℝ;  x : Fin 3 → Space
  --> ⊢ (fun x => g (∑ i, ‖x i‖ ^ 2) * f x) (rotateAboutZ t ∘ x) + (fun x => g (∑ i, ‖x i‖ ^ 2) * f x) (rotateAboutZ (-t) ∘ x) = 2 * cos (↑0 * t) * (fun x => g (∑ i, ‖x i‖ ^ 2) * f x) x
  · simp only [Function.comp_apply,r,← mul_add,h.2.2.1 t x]; /-> ⊢ g (∑ x_1, ‖x x_1‖ ^ 2) * (2 * cos (↑0 * t) * f x) = 2 * cos (↑0 * t) * (g (∑ x_1, ‖x x_1‖ ^ 2) * f x) -/ ring
  --> x : Fin 3 → Space
  --> ⊢ (fun x => g (∑ i, ‖x i‖ ^ 2) * f x) ((fun r => !₂[r.ofLp 0, -r.ofLp 1, r.ofLp 2]) ∘ x) = s * (fun x => g (∑ i, ‖x i‖ ^ 2) * f x) x
  · simp only [Function.comp_apply,y,h.2.2.2 x]; /-> ⊢ g (∑ x_1, ‖x x_1‖ ^ 2) * (s * f x) = s * (g (∑ x_1, ‖x x_1‖ ^ 2) * f x) -/ ring
def cut (e : ℝ) (f : W3) : W3 := fun x => ct (e•x)*f x
lemma cutr (e f) : rot (cut e f)=cut e (rot f) := by
  ext x; simp only [rot,cut,ct]; congr 2; simp [Fin.sum_univ_three]; /-> x : Fin 3 → Space  ⊢ ‖e • x 1‖ ^ 2 + ‖e • x 2‖ ^ 2 + ‖e • x 0‖ ^ 2 = ‖e • x 0‖ ^ 2 + ‖e • x 1‖ ^ 2 + ‖e • x 2‖ ^ 2 -/ ring
def Gd (E) (f : W3) := ContDiff ℝ (⊤:ℕ∞) f ∧ Integrable (den E f) ∧ Integrable (fun x => f x*f x) ∧ ∀ k, Integrable fun x => DD k f x*f x
lemma cutc {E f} (h : Gd E f) : Continuous fun e => ∫ x, den E (cut e f) x := by
  have L {a b g : W3} (A : Continuous a ∧ HasCompactSupport a) (B : Continuous b) (i : Integrable g) : ∃ v : ℝ → ℝ, Continuous v ∧ ∀ e : ℝ, HI (fun x => a (e•x)*b (e•x)*g x) (v e) := by
    have c := A.1
    --> c : Continuous a
    obtain ⟨M,m⟩ := (c.mul B).bounded_above_of_compact_support A.2.mul_right
    --> M : ℝ;  m : ∀ (x : Fin 3 → Space), ‖(a * b) x‖ ≤ M
    have I (e : ℝ) : Integrable fun x => a (e•x)*b (e•x)*g x := i.bdd_mul (Continuous.aestronglyMeasurable (by fun_prop)) (.of_forall fun x => m (e•x))
    exact ⟨_,continuous_of_dominated (fun e => (I e).1) (fun e => .of_forall fun x => by rw [norm_mul]; exact mul_le_mul_of_nonneg_right (m (e•x)) (norm_nonneg _)) (i.norm.const_mul M) (.of_forall fun x => by fun_prop),fun e => .of (I e)⟩
  have c := ctf.s.continuous
  --> c : Continuous ct
  have D k : Continuous (DD k ct) ∧ HasCompactSupport (DD k ct) := ⟨(ctf.s.continuous_fderiv (by simp)).clm_apply continuous_const,ctf.k.fderiv_apply ℝ _⟩
  obtain ⟨u,cu,U⟩ := L ⟨c,ctf.k⟩ c h.2.1
  --> u : ℝ → ℝ;  cu : Continuous u;  U : ∀ (e : ℝ), HI (fun x => ct (e • x) * ct (e • x) * den E f x) (u e)
  choose v cv V using fun k => L (D k) c (h.2.2.2 k)
  --> v : Fin 3 → ℝ → ℝ;  cv : ∀ (k : Fin 3), Continuous (v k)
  --> V : ∀ (k : Fin 3) (e : ℝ), HI (fun x => DD k ct (e • x) * ct (e • x) * (DD k f x * f x)) (v k e)
  choose w cw W using fun k => L (D k) (D k).1 h.2.2.1
  --> w : Fin 3 → ℝ → ℝ;  cw : ∀ (k : Fin 3), Continuous (w k)
  --> W : ∀ (k : Fin 3) (e : ℝ), HI (fun x => DD k ct (e • x) * DD k ct (e • x) * (f x * f x)) (w k e)
  have d e k x : DD k (cut e f) x=ct (e•x)*DD k f x+f x*(e*DD k ct (e•x)) := by
    have : HasFDerivAt (cut e f) _ x := ((ctf.s.differentiable (by simp) (e•x)).hasFDerivAt.comp x ((hasFDerivAt_id (𝕜:=ℝ) x).const_smul e)).mul (h.1.differentiable (by simp) x).hasFDerivAt
    --> this : HasFDerivAt (cut e f) ((ct ∘ HSMul.hSMul e) x • fderiv ℝ f x + f x • fderiv ℝ ct (e • x) ∘SL (e • ContinuousLinearMap.id ℝ (Fin 3 → Space))) x
    simp [DD,this.fderiv]
  have q e := (((U e).add (HI.sum univ fun k => ((V k e).sm e).add ((W k e).sm (e^2/2)))).cv (g:=den E (cut e f)) (fun x => by simp only [den,d,cut,Fin.sum_univ_three]; ring) rfl).2
  --> q : ∀ (e : ℝ), ∫ (x : Fin 3 → Space), den E (cut e f) x = u e + ∑ i, (e * v i e + e ^ 2 / 2 * w i e)
  simp only [q]; /-> ⊢ Continuous fun e => u e + ∑ i, (e * v i e + e ^ 2 / 2 * w i e) -/ fun_prop
lemma bounds {s E U f} (l : ∀ f, TF f → Al s f → 0 ≤ Fm E f) (A : Al s f) (a : Gd U f) (b : Gd U (rot f)) (c : Gd U (rot (rot f))) (n : Fm U f<0) : sInf ((molecule 3 2 nuclei).energy '' {f | ContDiff ℝ (⊤:ℕ∞) f ∧ HasCompactSupport f ∧ Al s f ∧ ∫ x, f x^2=1})∈Set.Icc (E+5) (U+5) := by
  have C : Continuous fun e => Fm U (cut e f) := by simp only [Fm,cutr]; /-> ⊢ Continuous fun e => ((∫ (x : Fin 3 → Space), den U (cut e f) x) + ∫ (x : Fin 3 → Space), den U (cut e (rot f)) x) + ∫ (x : Fin 3 → Space), den U (cut e (rot (rot f))) x -/ exact ((cutc a).add (cutc b)).add (cutc c)
  have z : cut 0 f=f := by ext x; /-> x : Fin 3 → Space  ⊢ cut 0 f x = f x -/ simp [cut,ct,bmp.one_of_mem_closedBall (Metric.mem_closedBall_self bmp.rIn_pos.le)]
  obtain ⟨e,p,k⟩ := ((C.tendsto 0).eventually_lt_const (u:=0) (by rwa [z])).exists_gt
  --> e : ℝ;  p : 0 < e;  k : Fm U (cut e f) < 0
  have T : TF (cut e f) := ⟨(ctf.s.comp (contDiff_const_smul e)).mul a.1,(ctf.k.comp_smul p.ne').mul_right⟩
  have B : Al s (cut e f) := by
    unfold cut; /-> ⊢ Al s fun x => ct (e • x) * f x -/ simpa [ct,norm_smul,mul_pow,← mul_sum] using A.m fun t => bmp (e^2*t)
  generalize cut e f=g at k T B
  --> g : (Fin 3 → Space) → ℝ;  k : Fm U g < 0;  T : TF g;  B : Al s g
  have sc (t : ℝ) : Fm U (t•g)=t^2*Fm U g := by
    have r (g : W3) : rot (t•g)=t•rot g := rfl
    have d (g : W3) x : den U (t•g) x=t^2*den U g x := by simp [den,DD,fderiv_const_smul_field,Fin.sum_univ_three]; ring
    simp only [Fm,r,d,integral_const_mul,mul_add]
  have P : 0<∫ x, g x^2 := by
    obtain ⟨x,h⟩ : ∃ x, g x≠0 := by
      by_contra! h
      --> h : ∀ (x : Fin 3 → Space), g x = 0  ⊢ False
      rw [show g=(0:ℝ)•g by ext; simp [h],sc] at k; /-> k : 0 ^ 2 * Fm U g < 0 -/ simp at k
    exact integral_pos_of_integrable_nonneg_nonzero (x:=x) (T.s.continuous.pow 2) T.i0 (fun _ => sq_nonneg _) (pow_ne_zero 2 h)
  obtain ⟨t,ht⟩ : ∃ t : ℝ, t^2=(∫ x, g x^2)⁻¹ := ⟨_,sq_sqrt (inv_pos.2 P).le⟩
  have T' : TF (t•g) := ⟨T.s.const_smul t,T.k.mul_left (f:=fun _ => t)⟩
  have N : ∫ x, (t•g) x^2=1 := by simp [mul_pow,integral_const_mul,ht,P.ne']
  generalize hS : (molecule 3 2 nuclei).energy '' _=S
  --> S : Set ℝ
  --> hS : (molecule 3 2 nuclei).energy '' {f | ContDiff ℝ (↑⊤) f ∧ HasCompactSupport f ∧ Al s f ∧ ∫ (x : Fin 3 → Space), f x ^ 2 = 1} = S
  --> ⊢ sInf S ∈ Set.Icc (E + 5) (U + 5)
  have m : (molecule 3 2 nuclei).energy (t•g)∈S := hS ▸ ⟨_,⟨T'.s,T'.k,B.m fun _ => t,N⟩,rfl⟩
  have L : ∀ x∈S, E+5 ≤ x := by
    subst hS; rintro _ ⟨f,⟨a,b,c,d⟩,rfl⟩; rw [TF.en ⟨a,b⟩ E,d]; linarith [l f ⟨a,b⟩ c]
  refine ⟨le_csInf ⟨_,m⟩ L,(csInf_le ⟨_,L⟩ m).trans ?_⟩
  --> ⊢ (molecule 3 2 nuclei).energy (t • g) ≤ U + 5
  rw [T'.en U,N,sc]; /-> ⊢ t ^ 2 * Fm U g + (U + 5) * 1 ≤ U + 5 -/ nlinarith [sq_nonneg t]
end
end
section
open MeasureTheory Real Finset
noncomputable section
open Numerics
def Sy (s : ℝ) (f : W3) := ∀ t x y z, f ![rf t x,rf t y,rf t z]=s*f ![x,y,z]
lemma Sy.r {s f} (h : Sy s f) : Sy s (rot f) := fun t x y z => h t y z x
lemma alsy {s f} (h : TF f) (a : Al s f) : Sy s f := by
  have r t x : f (rotateAboutZ t∘x)=f x := by
    have c a b : rotateAboutZ a∘rotateAboutZ b∘x=rotateAboutZ (b+a)∘x := by
      ext j i; /-> j i : Fin 3  ⊢ ((rotateAboutZ a ∘ rotateAboutZ b ∘ x) j).ofLp i = ((rotateAboutZ (b + a) ∘ x) j).ofLp i -/ fin_cases i <;> simp [rotateAboutZ,cos_add,sin_add] <;> ring
    have z : rotateAboutZ 0∘x=x := by ext j i; /-> j i : Fin 3  ⊢ ((rotateAboutZ 0 ∘ x) j).ofLp i = (x j).ofLp i -/ fin_cases i <;> simp [rotateAboutZ]
    let g u := f (rotateAboutZ u∘x)
    have j u : g (u+t+t)+g u=2*g (u+t) := by simpa [c] using a.2.2.1 t (rotateAboutZ (u+t)∘x)
    have p (n : ℕ) : g (n*t)=g 0+n*(g t-g 0) ∧ g (n*t+t)=g t+n*(g t-g 0) := by
      induction n with
      --> ⊢ g (↑0 * t) = g 0 + ↑0 * (g t - g 0) ∧ g (↑0 * t + t) = g t + ↑0 * (g t - g 0)
      | zero => simp
      --> i : g (↑n * t) = g 0 + ↑n * (g t - g 0) ∧ g (↑n * t + t) = g t + ↑n * (g t - g 0)
      --> ⊢ g (↑(n + 1) * t) = g 0 + ↑(n + 1) * (g t - g 0) ∧ g (↑(n + 1) * t + t) = g t + ↑(n + 1) * (g t - g 0)
      | succ n i => push_cast; simp only [add_mul,one_mul]; /-> ⊢ g (↑n * t + t) = g 0 + (↑n * (g t - g 0) + (g t - g 0)) ∧ g (↑n * t + t + t) = g t + (↑n * (g t - g 0) + (g t - g 0)) -/ constructor <;> linarith [j (n*t),i.1,i.2]
    obtain ⟨M,b⟩ := h.s.continuous.bounded_above_of_compact_support h.k
    --> M : ℝ;  b : ∀ (x : Fin 3 → Space), ‖f x‖ ≤ M
    have B u : -M ≤ g u ∧ g u ≤ M := abs_le.1 (b _)
    suffices g t=g 0 by simpa only [g,z] using this
    by_contra k
    --> k : ¬g t = g 0  ⊢ False
    obtain ⟨n,l⟩ := exists_lt_nsmul (abs_pos.2 (sub_ne_zero.2 k)) (2*M)
    --> n : ℕ;  l : 2 * M < n • |g t - g 0|
    rw [nsmul_eq_mul] at l
    --> l : 2 * M < ↑n * |g t - g 0|
    rcases abs_choice (g t-g 0) with e|e <;> rw [e] at l <;> linarith [(p n).1,B 0,B (n*t)]
  intro t x y z
  --> t : ℝ;  x y z : Space  ⊢ f ![rf t x, rf t y, rf t z] = s * f ![x, y, z]
  have := (r t _).trans (a.2.2.2 ![x,y,z])
  --> this : f (rotateAboutZ t ∘ (fun r => !₂[r.ofLp 0, -r.ofLp 1, r.ofLp 2]) ∘ ![x, y, z]) = s * f ![x, y, z]
  rw [cmp3] at this; /-> this : f ![rotateAboutZ t ((… ∘ ![x, y, z]) 0), rotateAboutZ t (((fun r => !₂[r.ofLp 0, -r.ofLp 1, r.ofLp 2]) ∘ ![x, y, z]) 1), rotateAboutZ t (((fun r => !₂[r.ofLp 0, -r.ofLp 1, r.ofLp 2]) ∘ ![x, y, z]) 2)] = s * f ![x, y, z] -/ exact this
lemma Jrf (R t) (f : Space → ℝ) : J R (fun x => f (rf t x))=J R f := by
  let l : Space →ₗᵢ[ℝ] Space := ⟨⟨⟨rf t,fun x y => by ext i; fin_cases i <;> simp [rf,rotateAboutZ] <;> ring⟩,fun c x => by ext i; fin_cases i <;> simp [rf,rotateAboutZ] <;> ring⟩,fun x => by simpa [zz0] using rfn t x 0⟩
  let e := l.toLinearIsometryEquiv rfl
  have := e.measurePreserving.setIntegral_preimage_emb e.toHomeomorph.measurableEmbedding f (Metric.closedBall 0 R)
  --> this : ∫ (x : Space) in ⇑e ⁻¹' Metric.closedBall 0 R, f (e x) ∂volume = ∫ (y : Space) in Metric.closedBall 0 R, f y ∂volume
  rw [e.preimage_closedBall,map_zero] at this; /-> this : ∫ (x : Space) in Metric.closedBall 0 R, f (e x) ∂volume = ∫ (y : Space) in Metric.closedBall 0 R, f y ∂volume -/ exact this
lemma corf {R t a b} {p q u v : Space → ℝ} (h : ∀ x, p (rf t x)=a*q x) (k : ∀ x, u (rf t x)=b*v x) : co R p u=b*a*co R q v := by
  rw [co,co,← Jrf R t,← Jm]; congr 1; ext x; rw [h,k]; /-> x : Space  ⊢ a * q x * (b * v x) = b * a * (q x * v x) -/ ring
lemma c3s {R t s f a b c a' b' c' u v w} (h : Sy s f) (A : ∀ x, orb a (rf t x)=u*orb a' x) (B : ∀ x, orb b (rf t x)=v*orb b' x) (C : ∀ x, orb c (rf t x)=w*orb c' x) : C3 R orb f a b c=s*u*v*w*C3 R orb f a' b' c' := corf C fun z => corf B fun y => corf A fun x => h t x y z
lemma orbs {a b t s} (p : ℕ → ℕ) (h : ∀ i<NL, p i<NL ∧ p (p i)=i ∧ ph (p i) a=s*ph i b ∧ ∀ x, lb (p i) (rf t x)=lb i x) (x) : orb a (rf t x)=s*orb b x := by
  simp only [← mem_range] at h
  --> h : ∀ i ∈ range NL, p i ∈ range NL ∧ …
  simp only [orb,lc,mul_sum]; symm
  --> ⊢ ∑ i ∈ range NL, s * (ph i b * lb i x) = ∑ x_1 ∈ range NL, ph x_1 a * lb x_1 (rf t x)
  exact sum_nbij' p p (fun i k => (h i k).1) (fun i k => (h i k).1) (fun i k => (h i k).2.1) (fun i k => (h i k).2.1) fun i k => by rw [(h i k).2.2.1,(h i k).2.2.2,mul_assoc]
lemma orby (F : Facts) {a} (h : a<no) : ∀ x, orb a (rf 0 x)=sy a*orb a x := orbs py fun i k => by
  --> ⊢ py i < NL ∧ py (py i) = i ∧ ph (py i) a = sy a * ph i a ∧ ∀ (x : Space), lb (py i) (rf 0 x) = lb i x
  obtain ⟨A,B,C,D,E,G,H⟩ := F.2.2.2.2.2.2.1 i k
  --> A : py i < NL;  B : py (py i) = i;  C : lo (py i) 0 = lo i 0;  D : lo (py i) 1 = lo i 1
  --> E : lo (py i) 2 = -lo i 2;  G : lo (py i) 3 = lo i 3;  H : ∀ a < no, ph (py i) a = sy a * ph i a
  refine ⟨A,B,H a h,fun x => ?_⟩
  --> x : Space
  simp only [lb,ga,LP,C,D,E,G,nsq]; congr 2; simp [rf,rotateAboutZ]; /-> ⊢ (-x.ofLp 1 + lo i 2) ^ 2 = (x.ofLp 1 - lo i 2) ^ 2 -/ ring
lemma orbw (F : Facts) {a} (h : a<no) : ∀ x, orb a (rf (π/2) x)=ss a*orb (sw a) x := orbs ps fun i k => by
  --> ⊢ ps i < NL ∧ ps (ps i) = i ∧ ph (ps i) a = ss a * ph i (sw a) ∧ ∀ (x : Space), lb (ps i) (rf (π / 2) x) = lb i x
  obtain ⟨A,B,C,D,E,G,H⟩ := F.2.2.2.2.2.2.2.1 i k
  --> A : ps i < NL;  B : ps (ps i) = i;  C : lo (ps i) 0 = lo i 0;  D : lo (ps i) 1 = lo i 2
  --> E : lo (ps i) 2 = lo i 1;  G : lo (ps i) 3 = lo i 3;  H : ∀ a < no, ph (ps i) a = ss a * ph i (sw a)
  refine ⟨A,B,H a h,fun x => ?_⟩
  --> x : Space
  simp only [lb,ga,LP,C,D,E,G,nsq]; congr 2; simp [rf,rotateAboutZ]; /-> ⊢ (x.ofLp 1 - lo i 2) ^ 2 + (x.ofLp 0 - lo i 1) ^ 2 = (x.ofLp 0 - lo i 1) ^ 2 + (x.ofLp 1 - lo i 2) ^ 2 -/ ring
lemma c2z (F : Facts) {f a b} (h : Sy (-1) f) (A : a<no) (B : b<no) (k : axl a=1 ∧ axl b=1) (R z) : C2 R orb f a b z=0 := by
  have o {a} (A : a<no) (k : axl a=1) t x : orb a (rf t x)=1*orb a x := by
    rw [one_mul]; unfold orb lc; refine sum_congr rfl fun i m => ?_
    --> i : ℕ;  m : i ∈ range NL  ⊢ (fun x => ph x a) i * lb i (rf t x) = (fun x => ph x a) i * lb i x
    rcases (F.2.2.2.2.2.2.2.2.1 a A).2.resolve_left (not_not.2 k) i (mem_range.1 m) with e|e
    --> e : ph i a = 0
    · simp [e]
    --> e : lo i 1 = 0 ∧ lo i 2 = 0
    · have : LP i=zz (lo i 3) := by simp only [LP,zz,e]
      simp only [lb,this,ga,rfn]
  obtain ⟨t,e⟩ : ∃ t, rf t z=z := by
    obtain ⟨r,t,c,s⟩ : ∃ r t, r*cos t=z 0 ∧ r*sin t=z 1 := ⟨_,_,Complex.norm_mul_cos_arg ⟨z 0,z 1⟩,Complex.norm_mul_sin_arg ⟨z 0,z 1⟩⟩
    use 2*t; ext i; fin_cases i <;> simp [rf,rotateAboutZ,← c,← s,cos_two_mul,sin_two_mul]
    --> ⊢ (2 * cos t ^ 2 - 1) * (r * cos t) + 2 * sin t * cos t * (r * sin t) = r * cos t
    · linear_combination 2*r*cos t*sin_sq_add_cos_sq t
    --> ⊢ 2 * sin t * cos t * (r * cos t) + -((2 * cos t ^ 2 - 1) * (r * sin t)) = r * sin t
    · ring
  have : C2 R orb f a b (rf t z)= -1*1*1*C2 R orb f a b z := corf (o B k.2 t) fun y => corf (o A k.1 t) fun x => h t x y z
  rw [e] at this; /-> this : C2 R orb f a b z = -1 * 1 * 1 * C2 R orb f a b z -/ linarith
lemma c3z (F : Facts) {s f a b c} (h : Sy s f) (cf : Continuous f) (S : s=1 ∨ s= -1) (A : a<no) (B : b<no) (C : c<no) (k : sy a*sy b*sy c≠s ∨ s<0.5 ∧ (axl a=1 ∧ axl b=1 ∨ axl b=1 ∧ axl c=1 ∨ axl c=1 ∧ axl a=1)) (R) : C3 R orb f a b c=0 := by
  rcases k with k|⟨l,k⟩
  --> k : sy a * sy b * sy c ≠ s
  · by_contra n
    --> n : ¬C3 R orb f a b c = 0  ⊢ False
    have := (mul_eq_right₀ n).1 (c3s (R:=R) h (orby F A) (orby F B) (orby F C)).symm
    --> this : s * sy a * sy b * sy c = 1
    apply k; /-> ⊢ sy a * sy b * sy c = s -/ rcases S with rfl|rfl <;> linarith
  --> l : s < 0.5;  k : axl a = 1 ∧ axl b = 1 ∨ axl b = 1 ∧ axl c = 1 ∨ axl c = 1 ∧ axl a = 1
  rcases S with rfl|rfl
  --> h : Sy 1 f;  l : 1 < 0.5
  · norm_num at l
  --> h : Sy (-1) f;  l : -1 < 0.5
  rcases k with k|k|k
  --> k : axl a = 1 ∧ axl b = 1
  · simp [C3,c2z F h A B k,co,J]
  --> k : axl b = 1 ∧ axl c = 1
  · rw [← C3r orbc cf,← C3r orbc (rotc cf)]; /-> ⊢ C3 R orb (rot (rot f)) b c a = 0 -/ simp [C3,c2z F h.r.r B C k,co,J]
  --> k : axl c = 1 ∧ axl a = 1
  · rw [← C3r orbc cf]; /-> ⊢ C3 R orb (rot f) c a b = 0 -/ simp [C3,c2z F h.r C A k,co,J]
lemma c3p {s f} (h : Al s f) (cf : Continuous f) (R a b c) : C3 R orb f a b c= -C3 R orb f b a c ∧ C3 R orb f a b c+C3 R orb f b c a+C3 R orb f c a b=0 := by
  have p x y z : f ![x,y,z]= -f ![y,x,z] := by simpa [sw01] using h.1 0 1 (by decide) (by decide) ![y,x,z]
  have q x y z : f ![x,y,z]= -rot f ![x,y,z]-rot (rot f) ![x,y,z] := by
    have := h.2.1 2 le_rfl ![x,y,z]
    --> this : f ![x, y, z] = ∑ i with ↑i < 2, f (![x, y, z] ∘ ⇑(Equiv.swap i 2))
    rw [spsum] at this; simp at this; simp only [rote]; /-> this : f ![x, y, z] = f ![z, y, x] + f ![x, z, y]  ⊢ f ![x, y, z] = -f ![y, z, x] - f ![z, x, y] -/ linarith [p z y x,p x z y]
  have n p (u : Space → ℝ) : co R p (fun x => -u x)= -co R p u := by simp [co,J,integral_neg]
  have m a (u v : Space → ℝ) (i : Continuous u) (j : Continuous v) : co R (orb a) (fun x => u x-v x)=co R (orb a) u-co R (orb a) v := by simp only [co,mul_sub]; /-> ⊢ (J R fun x => orb a x * u x - orb a x * v x) = (J R fun x => orb a x * u x) - J R fun x => orb a x * v x -/ jl
  constructor
  --> ⊢ C3 R orb f a b c = -C3 R orb f b a c
  · simp only [C3,C2]; rw [← n]; congr 1; ext z
    --> z : Space
    --> ⊢ (co R (orb b) fun y => co R (orb a) fun x => f ![x, y, z]) = -co R (orb a) fun y => co R (orb b) fun x => f ![x, y, z]
    rw [cosw (orbc _) (orbc _) (by fun_prop)]; /-> ⊢ (co R (orb a) fun y => co R (orb b) fun x => f ![y, x, z]) = … -/ simp only [← n,← p]
  --> ⊢ C3 R orb f a b c + C3 R orb f b c a + C3 R orb f c a b = 0
  · have : C3 R orb f a b c= -C3 R orb (rot f) a b c-C3 R orb (rot (rot f)) a b c := by
      conv_lhs => simp only [C3,C2,q]
      --> ⊢ (co R (orb c) fun z => co R (orb b) fun y => co R (orb a) fun x => -rot f ![x, y, z] - rot (rot f) ![x, y, z]) = …
      simp only [C3,C2,rote]
      --> ⊢ (co R (orb c) fun z => co R (orb b) fun y => co R (orb a) fun x => -f ![y, z, x] - f ![z, x, y]) = (-co R (orb c) fun z => co R (orb b) fun y => co R (orb a) fun x => f ![y, z, x]) - co R (orb c) fun z => co R (orb b) fun y => co R (orb a) fun x => f ![z, x, y]
      simp (disch := fun_prop) only [m,n]
    simp only [C3r orbc cf,C3r orbc (rotc cf)] at this; /-> this : C3 R orb f a b c = -C3 R orb f b c a - C3 R orb f c a b -/ linarith
def Su (R : ℝ) (f : W3) := ∀ x y z, R<‖x‖ ∨ R<‖y‖ ∨ R<‖z‖ → f ![x,y,z]=0
lemma Su.r {R f} (h : Su R f) : Su R (rot f) := fun x y z k => h y z x (by tauto)
lemma TF.su {f} (h : TF f) : ∃ R, Su R f := by
  obtain ⟨R,-,k⟩ := h.k.exists_pos_le_norm
  --> R : ℝ;  k : ∀ (x : Fin 3 → Space), R ≤ ‖x‖ → f x = 0
  refine ⟨R,fun x y z l => k _ ?_⟩
  --> x y z : Space;  l : R < ‖x‖ ∨ R < ‖y‖ ∨ R < ‖z‖  ⊢ R ≤ ‖![x, y, z]‖
  have := norm_le_pi_norm ![x,y,z]
  --> this : ∀ (i : Fin (Nat.succ 0).succ.succ), ‖![x, y, z] i‖ ≤ ‖![x, y, z]‖
  rcases l with l|l|l
  --> l : R < ‖x‖
  exacts [l.le.trans (this 0),l.le.trans (this 1),l.le.trans (this 2)]
lemma su1 {R} {u : Space → ℝ} (h : ∀ x, R<‖x‖ → u x=0) : HasCompactSupport u ∧ J R u=∫ x, u x :=
  ⟨.intro (isCompact_closedBall 0 R) (by simpa using h),setIntegral_eq_integral_of_forall_compl_eq_zero (by simpa using h)⟩
lemma su2 {R} {u : Space×Space → ℝ} (c : Continuous u) (h : ∀ x y, R<‖x‖ ∨ R<‖y‖ → u (x,y)=0) : HasCompactSupport u ∧ ∫ x, u x=J R fun x => J R fun y => u (x,y) := by
  have k x (m : x∉Metric.closedBall (0:Space) R×ˢMetric.closedBall (0:Space) R) : u x=0 := h x.1 x.2 (by contrapose! m; /-> x : Space × Space;  m : ‖x.1‖ ≤ R ∧ ‖x.2‖ ≤ R  ⊢ x ∈ Metric.closedBall 0 R ×ˢ Metric.closedBall 0 R -/ exact ⟨by simpa using m.1,by simpa using m.2⟩)
  have s : HasCompactSupport u := .intro ((isCompact_closedBall 0 R).prod (isCompact_closedBall 0 R)) k
  exact ⟨s,(setIntegral_eq_integral_of_forall_compl_eq_zero k).symm.trans (setIntegral_prod _ (c.integrable_of_hasCompactSupport s).integrableOn)⟩
lemma low2 (F : Facts) {R f} (h : TF f) (s : Su R f) : ∑ k∈range KG, J R (fun z => (∑ a∈range no, ∑ b∈range no, LG k a b*C2 R orb f a b z)^2) ≤ ∫ x, f x^2*‖x 0-x 1‖⁻¹ := by
  have c := h.s.continuous
  --> c : Continuous f
  have p := spl 2 (fun x => f ![x.2.1,x.2.2,x.1] ^2*‖x.2.1-x.2.2‖⁻¹) (fun x => f x^2*‖x 0-x 1‖⁻¹) fun x => congrArg (fun y => f y^2*‖x 0-x 1‖⁻¹) (v3 x).symm
  --> p : (Integrable (fun x => f x ^ 2 * ‖x 0 - x 1‖⁻¹) volume ↔ Integrable (fun x => f ![x.2.1, x.2.2, x.1] ^ 2 * ‖x.2.1 - x.2.2‖⁻¹) (volume.prod volume)) ∧ ∫ (x : Fin 3 → Space), f x ^ 2 * ‖x 0 - x 1‖⁻¹ = ∫ (x : Space × Space × Space), f ![x.2.1, x.2.2, x.1] ^ 2 * ‖x.2.1 - x.2.2‖⁻¹ ∂volume.prod volume
  have I := p.1.1 h.i2
  --> I : Integrable (fun x => f ![x.2.1, x.2.2, x.1] ^ 2 * ‖x.2.1 - x.2.2‖⁻¹) (volume.prod volume)
  rw [p.2,integral_prod _ I,← Jsum (by intro; unfold C2; /-> i✝ : ℕ  ⊢ Continuous fun z => (∑ a ∈ range no, ∑ b ∈ range no, LG i✝ a b * co R (orb b) fun y => co R (orb a) fun x => f ![x, y, z]) ^ 2 -/ fun_prop)]
  --> ⊢ (J R fun x => ∑ i ∈ range KG, (∑ a ∈ range no, ∑ b ∈ range no, LG i a b * C2 R orb f a b x) ^ 2) ≤ ∫ (x : Space) (y : Space × Space), f ![(x, y).2.1, (x, y).2.2, (x, y).1] ^ 2 * ‖(x, y).2.1 - (x, y).2.2‖⁻¹
  refine le_trans (integral_mono (Ji (by unfold C2; fun_prop)) I.integral_prod_left.restrict fun z => ?_) (setIntegral_le_integral (s:=Metric.closedBall 0 R) I.integral_prod_left (.of_forall fun z => integral_nonneg fun x => by simp only [Pi.zero_apply]; /-> z : Space;  x : Space × Space  ⊢ 0 ≤ f ![x.1, x.2, z] ^ 2 * ‖x.1 - x.2‖⁻¹ -/ positivity))
  --> z : Space
  --> ⊢ ∑ i ∈ range KG, (∑ a ∈ range no, ∑ b ∈ range no, LG i a b * C2 R orb f a b z) ^ 2 ≤ ∫ (y : Space × Space), f ![(z, y).2.1, (z, y).2.2, (z, y).1] ^ 2 * ‖(z, y).2.1 - (z, y).2.2‖⁻¹
  have cu : Continuous fun x : Space×Space => f ![x.1,x.2,z] := by fun_prop
  have k := (su2 (R:=R) cu fun x y l => s x y z (by tauto)).1
  --> k : HasCompactSupport fun x => f ![x.1, x.2, z]
  have j : Integrable (fun x : Space×Space => ga 1 0 x.1*ga 1 0 x.2*‖x.1-x.2‖⁻¹) := by simpa only [div_eq_mul_inv] using (gab one_pos 0).d2 (gab one_pos 0)
  have j2 := wcc (g:=fun x : Space×Space => ga 1 0 x.1*ga 1 0 x.2) (w:=fun x => ‖x.1-x.2‖⁻¹) cu k (by unfold ga; fun_prop) (by simp [ga]) j
  --> j2 : Integrable (fun x => f ![x.1, x.2, z] ^ 2 * ‖x.1 - x.2‖⁻¹) volume
  have ms : MeasurableSet {x : Space×Space | x.1≠x.2} := (measurableSet_eq_fun measurable_fst measurable_snd).compl
  have ae : ∀ᵐ x : Space×Space, x.1≠x.2 := by
    rw [Measure.volume_eq_prod,Measure.ae_prod_iff_ae_ae ms]; /-> ⊢ ∀ᵐ (x : Space) (y : Space), (x, y).1 ≠ (x, y).2 -/ exact .of_forall fun x => (volume.ae_ne x).mono fun _ h => h.symm
  refine le_of_eq_of_le ?_ (twobody F cu k j2 ae)
  --> ⊢ … = ∑ k ∈ range KG, (∫ (x : Space × Space), gem k x * f ![(z, x).2.1, (z, x).2.2, (z, x).1]) ^ 2
  sg; congr 1
  --> x✝¹ : ℕ;  x✝ : x✝¹ ∈ range KG
  --> ⊢ ∑ a ∈ range no, ∑ b ∈ range no, LG x✝¹ a b * C2 R orb f a b z = ∫ (x : Space × Space), gem x✝¹ x * …
  rw [(su2 (R:=R) (by fun_prop) fun x y l => by simp [s x y z (by tauto)]).2,Jsw (by fun_prop)]
  --> ⊢ … = J R fun y => J R fun x => gem x✝¹ (x, y) * f ![(z, x, y).2.1, (z, x, y).2.2, (z, x, y).1]
  simp only [gem,sum_mul,mul_assoc,C2,co]; /-> ⊢ (∑ a ∈ range no, ∑ b ∈ range no, LG x✝¹ a b * J R fun x => orb b x * J R fun x_1 => orb a x_1 * f ![x_1, x, z]) = J R fun y => J R fun x => ∑ x_1 ∈ range no, ∑ x_2 ∈ range no, LG x✝¹ x_1 x_2 * (orb x_2 y * (orb x_1 x * f ![x, y, z])) -/ jl
lemma low1 (F : Facts) {R f} (h : TF f) (s : Su R f) (E) : (-4.1-E/3)*(∫ x, f x^2)+∑ a∈range no, d a*N1 R orb f a+∫ x, f x^2*‖x 0-x 1‖⁻¹ ≤ ∫ x, den E f x := by
  have c := h.s.continuous
  --> c : Continuous f
  let g : W3 := fun x => (∑ k, DD k f x^2)/2+f x^2*(vn (x 0)+4.1)
  have G := (((HI.of (h.id E)).add ((HI.of h.i2).sm (-1))).add ((HI.of h.i0).sm (4.1+E/3))).cv (g:=g) (fun x => by simp only [g,den]; ring) rfl
  --> G : HI g (((∫ (x : Fin 3 → Space), den E f x) + -1 * ∫ (x : Fin 3 → Space), f x ^ 2 * ‖x 0 - x 1‖⁻¹) + (4.1 + E / 3) * ∫ (x : Fin 3 → Space), f x ^ 2)
  suffices ∑ a∈range no, d a*N1 R orb f a ≤ ∫ x, g x by linarith [G.2]
  have p := spl 0 (fun x => g ![x.1,x.2.1,x.2.2]) g fun x => congrArg g (v3 x).symm
  --> p : (Integrable g volume ↔ Integrable (fun x => g ![x.1, x.2.1, x.2.2]) (volume.prod volume)) ∧ ∫ (x : Fin 3 → Space), g x = ∫ (x : Space × Space × Space), g ![x.1, x.2.1, x.2.2] ∂volume.prod volume
  have I := p.1.1 G.1
  --> I : Integrable (fun x => g ![x.1, x.2.1, x.2.2]) (volume.prod volume)
  rw [p.2,integral_prod_symm _ I]
  --> ⊢ ∑ a ∈ range no, d a * N1 R orb f a ≤ ∫ (y : Space × Space) (x : Space), g ![(x, y).1, (x, y).2.1, (x, y).2.2]
  have cu : Continuous fun y : Space×Space => ∑ a∈range no, d a*co R (orb a) (fun x => f ![x,y.1,y.2])^2 := by fun_prop
  have k := su2 (R:=R) cu fun y z l => by simp [s _ y z (.inr l),co,J]
  --> k : (HasCompactSupport fun y => ∑ a ∈ range no, d a * (co R (orb a) fun x => f ![x, y.1, y.2]) ^ 2) ∧ ∫ (x : Space × Space), ∑ a ∈ range no, d a * (co R (orb a) fun x_1 => f ![x_1, x.1, x.2]) ^ 2 = J R fun x => J R fun y => ∑ a ∈ range no, d a * (co R (orb a) fun x_1 => f ![x_1, (x, y).1, (x, y).2]) ^ 2
  refine le_of_eq_of_le (by rw [k.2]; simp only [N1]; jl) (integral_mono (cu.integrable_of_hasCompactSupport k.1) I.integral_prod_right ?_)
  --> ⊢ (fun y => ∑ a ∈ range no, d a * (co R (orb a) fun x => f ![x, y.1, y.2]) ^ 2) ≤ fun y => ∫ (x : Space), …
  rintro ⟨y,z⟩
  --> y z : Space  ⊢ … (y, z) ≤ (fun y => …) (y, z)
  let u x := f ![x,y,z]
  have D : ContDiff ℝ (⊤:ℕ∞) u := h.s.comp (contDiff_pi.2 fun i => by fin_cases i; /-> ⊢ ContDiff ℝ ↑⊤ fun x => ![x, y, z] ((fun i => i) ⟨0, ⋯⟩) -/ exacts [contDiff_id,contDiff_const (c:=y),contDiff_const (c:=z)])
  have K := (su1 (u:=u) fun x l => s x y z (.inl l)).1
  --> K : HasCompactSupport u
  have S : Sm u := ⟨.cc D.continuous K,D.differentiable (by simp),fun i => .cc ((D.continuous_fderiv (by simp)).clm_apply continuous_const) (K.fderiv_apply ℝ _)⟩
  have b := S.b.mul S.b
  --> b : BI fun x => u x * u x
  refine le_of_eq_of_le ?_ ((onebody F S).trans_eq (Eq.symm ?_))
  --> ⊢ … = ∑ a ∈ range no, d a * ip u (orb a) ^ 2
  · sg; congr 2; rw [ips]; /-> x✝¹ : ℕ;  x✝ : x✝¹ ∈ range no  ⊢ (co R (orb x✝¹) fun x => f ![x, (y, z).1, (y, z).2]) = ip (orb x✝¹) u -/ exact (su1 fun x l => by simp [s x y z (.inl l)]).2
  --> ⊢ (fun y => ∫ (x : Space), g ![(x, y).1, (x, y).2.1, (x, y).2.2]) (y, z) = h1b u
  exact ((((((HI.sum univ fun k => .of ((S.g k).mul (S.g k)).i).sm (1/2)).add ((HI.of (b.dv (zz (-0.175)))).sm (-7))).add ((HI.of (b.dv (zz 1.225))).sm (-1))).add ((HI.of b.i).sm 4.1)).cv (fun x => by simp only [g,u,vn,DDe (h.s.differentiable (by simp)),sq,Matrix.cons_val_zero]; ring) (by simp only [h1b,iT,ip,iV]; ring)).2
lemma n0e {R f} (h : TF f) (s : Su R f) : N0 R f=∫ x, f x^2 := by
  have c := h.s.continuous
  --> c : Continuous f
  have p := spl 0 (fun x => f ![x.1,x.2.1,x.2.2] ^2) (fun x => f x^2) fun x => congrArg (f ·^2) (v3 x).symm
  --> p : (Integrable (fun x => f x ^ 2) volume ↔ Integrable (fun x => f ![x.1, x.2.1, x.2.2] ^ 2) (volume.prod volume)) ∧ ∫ (x : Fin 3 → Space), f x ^ 2 = ∫ (x : Space × Space × Space), f ![x.1, x.2.1, x.2.2] ^ 2 ∂volume.prod volume
  rw [p.2,integral_prod _ (p.1.1 h.i0),N0,(su1 fun x l => by simp [s x _ _ (.inl l),J]).2]
  --> ⊢ (∫ (x : Space), J R fun y => J R fun z => f ![x, y, z] ^ 2) = ∫ (x : Space) (y : Space × Space), f ![(x, y).1, (x, y).2.1, (x, y).2.2] ^ 2
  congr 1; ext x
  --> x : Space  ⊢ (J R …) = ∫ (y : Space × Space), …
  exact (su2 (u:=fun y => f ![x,y.1,y.2] ^2) (by fun_prop) fun y z l => by simp [s x y z (.inr l)]).2.symm
end
end
section
open MeasureTheory Real Finset
noncomputable section
open Numerics
lemma d2s {p q} (h : p<no ∧ q<no) (v : ℕ → ℕ → ℝ) : ∑ a∈range no, ∑ b∈range no, dl a p*dl b q*v a b=v p q := by simp [dle,h.1,h.2]
lemma d3s {p q r} (h : p<no) (k : q<no) (l : r<no) (v : ℕ → ℕ → ℕ → ℝ) : ∑ a∈range no, ∑ b∈range no, ∑ c∈range no, d3 p q r a b c*v a b c=v p q r := by simp [d3,ite_and,h,k,l]
lemma dss {p q r} (h : p<no) (k : q<no) (l : r<no) {v : ℕ → ℕ → ℕ → ℝ} (P : ∀ a b c, v a b c= -v b a c ∧ v a b c+v b c a+v c a b=0) : ∑ a∈range no, ∑ b∈range no, ∑ c∈range no, ds p q r a b c*v a b c=v p q r := by
  simp only [ds,div_mul_eq_mul_div,← sum_div,add_mul,sub_mul,mul_assoc,sum_add_distrib,sum_sub_distrib,← mul_sum,d3s,h,k,l]
  --> ⊢ (2 * v p q r - 2 * v q p r + v r q p + v p r q - v r p q - v q r p) / 6 = v p q r
  linarith [P p q r,P r q p,P p r q]
lemma ysum (Y : ℕ → ℕ → ℝ) (v : ℕ → ℕ → ℕ → ℝ) : ∑ a∈range no, ∑ b∈range no, ∑ c∈range no, (∑ k∈range KG, Y k c*LG k a b)*v a b c=∑ k∈range KG, ∑ c∈range no, Y k c*∑ a∈range no, ∑ b∈range no, LG k a b*v a b c := by
  rw [← sc3,sum_comm (s:=range KG)]; sg; simp only [sum_mul,mul_sum,mul_assoc]; /-> x✝¹ : ℕ;  x✝ : x✝¹ ∈ range no  ⊢ ∑ x ∈ range no, ∑ x_1 ∈ range no, ∑ x_2 ∈ range KG, Y x_2 x✝¹ * (LG x_2 x x_1 * v x x_1 x✝¹) = ∑ x ∈ range KG, ∑ x_1 ∈ range no, ∑ i ∈ range no, Y x x✝¹ * (LG x x_1 i * v x_1 i x✝¹) -/ rw [← sc3]
lemma ce2A (F : Facts) (v : ℕ → ℕ → ℝ) (z : ∀ a<no, ∀ b<no, (1:ℝ)<0.5 ∧ axl a=1 ∧ axl b=1 → v a b=0) : 0 ≤ ∑ a∈range no, ∑ b∈range no, (d a+d b+(-12.3-(-50.79975)))*v a b^2+∑ k∈range KG, (∑ a∈range no, ∑ b∈range no, LG k a b*v a b)^2 := by
  obtain ⟨⟨-,L⟩,-,⟨W,P⟩,-⟩ := F.2.2.2.2.2.2.2.2.2.2
  --> L : ∀ l < mqA, lqA l 0 < no ∧ lqA l 1 < no;  W : ∀ a < no, ∀ b < no, 0 < w2A a b
  --> P : psd mqA fun i j => 32 * dl i j - m2A i j
  have c := cert (range no×ˢrange no) (range KG) mqA (fun i => w2A i.1 i.2) (fun i => v i.1 i.2) (fun k => ∑ a∈range no, ∑ b∈range no, LG k a b*v a b) (fun l i => z2A l i.1 i.2) YqA (fun l => v (lqA l 0) (lqA l 1)) (fun i h => by simp only [mem_product,mem_range] at h; exact W _ h.1 _ h.2) (by simp only [sum_product]; exact P) fun l h => by
    --> l : ℕ;  h : l < mqA
    --> ⊢ ∑ i ∈ range no ×ˢ range no, z2A l i.1 i.2 * v i.1 i.2 + ∑ k ∈ range KG, YqA l k * ∑ a ∈ range no, ∑ b ∈ range no, LG k a b * v a b = 32 * v (lqA l 0) (lqA l 1)
    simp only [sum_product,z2A,sub_mul,sum_sub_distrib,mul_assoc (32:ℝ),← mul_sum,d2s (L l h)]
    --> ⊢ 32 * v (lqA l 0) (lqA l 1) - ∑ x ∈ range no, ∑ x_1 ∈ range no, (∑ x_2 ∈ range KG, YqA l x_2 * LG x_2 x x_1) * v x x_1 + … = 32 * v (lqA l 0) (lqA l 1)
    simp only [sum_mul,mul_sum,mul_assoc]; rw [sc3 (range KG)]; /-> ⊢ 32 * v (lqA l 0) (lqA l 1) - ∑ x ∈ range no, ∑ x_1 ∈ range no, ∑ x_2 ∈ range KG, YqA l x_2 * (LG x_2 x x_1 * v x x_1) + ∑ b ∈ range no, ∑ c ∈ range no, ∑ a ∈ range KG, YqA l a * (LG a b c * v b c) = 32 * v (lqA l 0) (lqA l 1) -/ ring
  --> c : 32 * ∑ l ∈ range mqA, v (lqA l 0) (lqA l 1) ^ 2 ≤ ∑ i ∈ range no ×ˢ range no, w2A i.1 i.2 * v i.1 i.2 ^ 2 + ∑ k ∈ range KG, (∑ a ∈ range no, ∑ b ∈ range no, LG k a b * v a b) ^ 2
  have e : ∑ l∈range mqA, v (lqA l 0) (lqA l 1)^2=_ := sum_congr rfl fun l h => (d2s (L l (mem_range.1 h)) (fun a b => v a b^2)).symm
  --> e : ∑ l ∈ range mqA, v (lqA l 0) (lqA l 1) ^ 2 = ∑ l ∈ range mqA, ∑ a ∈ range no, ∑ b ∈ range no, dl a (lqA l 0) * dl b (lqA l 1) * v a b ^ 2
  rw [e,sc3,← sub_nonneg,add_sub_right_comm] at c
  --> c : 0 ≤ … - 32 * ∑ b ∈ range no, ∑ c ∈ range no, ∑ a ∈ range mqA, dl b (lqA a 0) * dl c (lqA a 1) * v b c ^ 2 + …
  refine c.trans_eq (congrArg (·+_) ?_)
  --> ⊢ ∑ i ∈ range no ×ˢ range no, w2A i.1 i.2 * v i.1 i.2 ^ 2 - 32 * ∑ b ∈ range no, ∑ c ∈ range no, ∑ a ∈ range mqA, dl b (lqA a 0) * dl c (lqA a 1) * v b c ^ 2 = …
  simp only [sum_product,← sum_mul]; simp only [mul_sum,← sum_sub_distrib]
  --> ⊢ ∑ x ∈ range no, ∑ x_1 ∈ range no, (w2A x x_1 * v x x_1 ^ 2 - 32 * ((∑ i ∈ range mqA, dl x (lqA i 0) * dl x_1 (lqA i 1)) * v x x_1 ^ 2)) = …
  refine sum_congr rfl fun a A => sum_congr rfl fun b B => ?_
  --> a : ℕ;  A : a ∈ range no;  b : ℕ;  B : b ∈ range no
  --> ⊢ w2A a b * v a b ^ 2 - 32 * ((∑ i ∈ range mqA, dl a (lqA i 0) * dl b (lqA i 1)) * v a b ^ 2) = …
  unfold w2A; split_ifs with h
  --> h : 1 < 0.5 ∧ axl a = 1 ∧ axl b = 1
  --> ⊢ 1000000000 * v a b ^ 2 - 32 * ((∑ l ∈ range mqA, dl a (lqA l 0) * dl b (lqA l 1)) * v a b ^ 2) = …
  · simp [z a (mem_range.1 A) b (mem_range.1 B) h]
  --> h : ¬(1 < 0.5 ∧ axl a = 1 ∧ axl b = 1)
  --> ⊢ (d a + d b - 12.3 - -50.79975 + 32 * ∑ l ∈ range mqA, dl a (lqA l 0) * dl b (lqA l 1)) * v a b ^ 2 - 32 * ((∑ l ∈ range mqA, dl a (lqA l 0) * dl b (lqA l 1)) * v a b ^ 2) = …
  · ring
lemma ce3A (F : Facts) {f} (cf : Continuous f) (A : Al 1 f) (S : Sy 1 f) (R) :
    let W F := ∑ k∈range KG, ∑ e∈range no, (∑ a∈range no, ∑ b∈range no, LG k a b*C3 R orb F a b e)^2
    0 ≤ ∑ a∈range no, ∑ b∈range no, ∑ e∈range no, (d a+d b+d e+(-12.3-(-50.79975)))*C3 R orb f a b e^2+(W f+W (rot (rot f))+W (rot f)) := by
  obtain ⟨⟨L,-⟩,⟨W,P⟩,-⟩ := F.2.2.2.2.2.2.2.2.2.2
  --> L : ∀ l < mA, lsA l 0 < no ∧ lsA l 1 < no ∧ lsA l 2 < no
  --> W : ∀ a < no, ∀ b < no, ∀ c < no, 0 < w3A a b c;  P : psd mA fun i j => 32 * dl i j - mmA i j
  simp only [C3r orbc cf,C3r orbc (rotc cf)]
  --> ⊢ 0 ≤ … + (∑ k ∈ range KG, ∑ e ∈ range no, (∑ a ∈ range no, ∑ b ∈ range no, LG k a b * C3 R orb f a b e) ^ 2 + ∑ x ∈ range KG, ∑ x_1 ∈ range no, (∑ x_2 ∈ range no, ∑ x_3 ∈ range no, LG x x_2 x_3 * C3 R orb f x_1 x_2 x_3) ^ 2 + ∑ x ∈ range KG, ∑ x_1 ∈ range no, (∑ x_2 ∈ range no, ∑ x_3 ∈ range no, LG x x_2 x_3 * C3 R orb f x_3 x_1 x_2) ^ 2)
  have s3 (g : ℕ → ℝ) : ∑ i∈range 3, g i=g 0+g 1+g 2 := by simp [sum_range_succ]
  let v := C3 R orb f
  let u (t a b c : ℕ) := match t with | 0 => v a b c | 1 => v c a b | _ => v b c a
  have me : mmA=m3A := by
    ext i j; by_cases h : j≤ i
    --> i j : ℕ;  h : j ≤ i  ⊢ mmA i j = m3A i j
    · simp only [mmA,mhA,h,if_true]
    --> i j : ℕ;  h : ¬j ≤ i  ⊢ mmA i j = m3A i j
    · simp only [mmA,mhA,h,show i≤j by omega,if_true,if_false,m3A,mul_comm (z3A j _ _ _),mul_comm (YA j _ _ _)]
  rw [me] at P
  --> P : psd mA fun i j => 32 * dl i j - m3A i j
  have c := cert (range no×ˢrange no×ˢrange no) (range 3×ˢrange KG×ˢrange no) mA (fun i => w3A i.1 i.2.1 i.2.2) (fun i => v i.1 i.2.1 i.2.2) (fun k => ∑ a∈range no, ∑ b∈range no, LG k.2.1 a b*u k.1 a b k.2.2) (fun l i => z3A l i.1 i.2.1 i.2.2) (fun l i => YA l i.1 i.2.1 i.2.2) (fun l => v (lsA l 0) (lsA l 1) (lsA l 2)) (fun i h => by simp only [mem_product,mem_range] at h; exact W _ h.1 _ h.2.1 _ h.2.2) (by simp only [sum_product]; exact P) fun l h => by
    --> l : ℕ;  h : l < mA
    --> ⊢ ∑ i ∈ range no ×ˢ range no ×ˢ range no, z3A l i.1 i.2.1 i.2.2 * v i.1 i.2.1 i.2.2 + ∑ k ∈ range 3 ×ˢ range KG ×ˢ range no, YA l k.1 k.2.1 k.2.2 * ∑ a ∈ range no, ∑ b ∈ range no, LG k.2.1 a b * u k.1 a b k.2.2 = 32 * v (lsA l 0) (lsA l 1) (lsA l 2)
    obtain ⟨p,q,r⟩ := L l h
    --> p : lsA l 0 < no;  q : lsA l 1 < no;  r : lsA l 2 < no
    have w a h := (F.2.2.2.2.2.2.2.2.1 a h).1
    --> w : ∀ a < no, sw a < no
    have e := c3s (R:=R) S (orbw F p) (orbw F q) (orbw F r)
    --> e : C3 R orb f (lsA l 0) (lsA l 1) (lsA l 2) = 1 * ss (lsA l 0) * ss (lsA l 1) * ss (lsA l 2) * C3 R orb f (sw (lsA l 0)) (sw (lsA l 1)) (sw (lsA l 2))
    have y0 := ysum (YA l 0) v
    --> y0 : ∑ a ∈ range no, ∑ b ∈ range no, ∑ c ∈ range no, (∑ k ∈ range KG, YA l 0 k c * LG k a b) * v a b c = ∑ k ∈ range KG, ∑ c ∈ range no, YA l 0 k c * ∑ a ∈ range no, ∑ b ∈ range no, LG k a b * v a b c
    have y1 := (sc3 _ _ _ _).trans (ysum (YA l 1) fun a b c => v c a b)
    --> y1 : ∑ a ∈ range no, ∑ b ∈ range no, ∑ c ∈ range no, (∑ k ∈ range KG, YA l 1 k a * LG k b c) * v a b c = ∑ k ∈ range KG, ∑ c ∈ range no, YA l 1 k c * ∑ a ∈ range no, ∑ b ∈ range no, LG k a b * v c a b
    have y2 := (sc3 _ _ _ _).symm.trans (ysum (YA l 2) fun a b c => v b c a)
    --> y2 : ∑ b ∈ range no, ∑ c ∈ range no, ∑ a ∈ range no, (∑ k ∈ range KG, YA l 2 k c * LG k a b) * v b c a = ∑ k ∈ range KG, ∑ c ∈ range no, YA l 2 k c * ∑ a ∈ range no, ∑ b ∈ range no, LG k a b * v b c a
    simp only [sum_product,z3A,s3,u]
    generalize 1*ss (lsA l 0)*ss (lsA l 1)*ss (lsA l 2)=g at e ⊢
    --> g : ℝ
    --> e : C3 R orb f (lsA l 0) (lsA l 1) (lsA l 2) = g * C3 R orb f (sw (lsA l 0)) (sw (lsA l 1)) (sw (lsA l 2))
    --> ⊢ (long)
    simp only [v] at y0 y1 y2
    --> y0 : ∑ x ∈ range no, ∑ x_1 ∈ range no, ∑ x_2 ∈ range no, (∑ k ∈ range KG, YA l 0 k x_2 * LG k x x_1) * C3 R orb f x x_1 x_2 = ∑ x ∈ range KG, ∑ x_1 ∈ range no, YA l 0 x x_1 * ∑ x_2 ∈ range no, ∑ x_3 ∈ range no, LG x x_2 x_3 * C3 R orb f x_2 x_3 x_1
    --> y1 : ∑ x ∈ range no, ∑ x_1 ∈ range no, ∑ x_2 ∈ range no, (∑ k ∈ range KG, YA l 1 k x * LG k x_1 x_2) * C3 R orb f x x_1 x_2 = ∑ x ∈ range KG, ∑ x_1 ∈ range no, YA l 1 x x_1 * ∑ x_2 ∈ range no, ∑ x_3 ∈ range no, LG x x_2 x_3 * C3 R orb f x_1 x_2 x_3
    --> y2 : ∑ x ∈ range no, ∑ x_1 ∈ range no, ∑ x_2 ∈ range no, (∑ k ∈ range KG, YA l 2 k x_1 * LG k x_2 x) * C3 R orb f x x_1 x_2 = ∑ x ∈ range KG, ∑ x_1 ∈ range no, YA l 2 x x_1 * ∑ x_2 ∈ range no, ∑ x_3 ∈ range no, LG x x_2 x_3 * C3 R orb f x_3 x_1 x_2
    --> ⊢ (long)
    simp only [v,sub_mul,add_mul,sum_add_distrib,sum_sub_distrib,mul_assoc (16:ℝ),mul_assoc g,← mul_sum,dss p q r (c3p A cf R),dss (w _ p) (w _ q) (w _ r) (c3p A cf R)]
    linarith only [e,y0,y1,y2]
  --> c : 32 * ∑ l ∈ range mA, v (lsA l 0) (lsA l 1) (lsA l 2) ^ 2 ≤ ∑ i ∈ range no ×ˢ range no ×ˢ range no, w3A i.1 i.2.1 i.2.2 * v i.1 i.2.1 i.2.2 ^ 2 + ∑ k ∈ range 3 ×ˢ range KG ×ˢ range no, (∑ a ∈ range no, ∑ b ∈ range no, LG k.2.1 a b * u k.1 a b k.2.2) ^ 2
  have e : ∑ l∈range mA, v (lsA l 0) (lsA l 1) (lsA l 2)^2=_ := sum_congr rfl fun l h => (d3s (L l (mem_range.1 h)).1 (L l (mem_range.1 h)).2.1 (L l (mem_range.1 h)).2.2 (fun a b c => v a b c^2)).symm
  --> e : ∑ l ∈ range mA, v (lsA l 0) (lsA l 1) (lsA l 2) ^ 2 = ∑ l ∈ range mA, ∑ a ∈ range no, ∑ b ∈ range no, ∑ c ∈ range no, d3 (lsA l 0) (lsA l 1) (lsA l 2) a b c * v a b c ^ 2
  rw [e,sc3,← sub_nonneg,add_sub_right_comm] at c
  --> c : 0 ≤ … - 32 * ∑ b ∈ range no, ∑ c ∈ range no, ∑ a ∈ range mA, ∑ c_1 ∈ range no, d3 (lsA a 0) (lsA a 1) (lsA a 2) b c c_1 * v b c c_1 ^ 2 + …
  refine c.trans_eq (congrArg₂ (·+·) ?_ (by simp only [sum_product,s3,u,v]))
  --> ⊢ ∑ i ∈ range no ×ˢ range no ×ˢ range no, w3A i.1 i.2.1 i.2.2 * v i.1 i.2.1 i.2.2 ^ 2 - 32 * ∑ b ∈ range no, ∑ c ∈ range no, ∑ a ∈ range mA, ∑ c_1 ∈ range no, d3 (lsA a 0) (lsA a 1) (lsA a 2) b c c_1 * v b c c_1 ^ 2 = …
  simp only [sum_product,sum_comm (s:=range mA) (t:=range no),← sum_mul]; simp only [mul_sum,← sum_sub_distrib,v]
  --> ⊢ ∑ x ∈ range no, ∑ x_1 ∈ range no, ∑ x_2 ∈ range no, (w3A x x_1 x_2 * C3 R orb f x x_1 x_2 ^ 2 - 32 * ((∑ i ∈ range mA, d3 (lsA i 0) (lsA i 1) (lsA i 2) x x_1 x_2) * C3 R orb f x x_1 x_2 ^ 2)) = …
  refine sum_congr rfl fun a A => sum_congr rfl fun b B => sum_congr rfl fun c C => ?_
  --> a : ℕ;  A : a ∈ range no;  b : ℕ;  B : b ∈ range no;  c : ℕ;  C : c ∈ range no
  --> ⊢ w3A a b c * C3 R orb f a b c ^ 2 - 32 * ((∑ i ∈ range mA, d3 (lsA i 0) (lsA i 1) (lsA i 2) a b c) * C3 R orb f a b c ^ 2) = (d a + d b + d c + (-12.3 - -50.79975)) * C3 R orb f a b c ^ 2
  unfold w3A; split_ifs with h
  --> h : sy a * sy b * sy c ≠ 1 ∨ 1 < 0.5 ∧ (axl a = 1 ∧ axl b = 1 ∨ axl b = 1 ∧ axl c = 1 ∨ axl c = 1 ∧ axl a = 1)
  --> ⊢ 1000000000 * C3 R orb f a b c ^ 2 - 32 * ((∑ l ∈ range mA, d3 (lsA l 0) (lsA l 1) (lsA l 2) a b c) * C3 R orb f a b c ^ 2) = …
  · simp [c3z F S cf (by simp) (mem_range.1 A) (mem_range.1 B) (mem_range.1 C) h]
  --> h : ¬(sy a * sy b * sy c ≠ 1 ∨ 1 < 0.5 ∧ (axl a = 1 ∧ axl b = 1 ∨ axl b = 1 ∧ axl c = 1 ∨ axl c = 1 ∧ axl a = 1))
  --> ⊢ (d a + d b + d c - 12.3 - -50.79975 + 32 * ∑ l ∈ range mA, d3 (lsA l 0) (lsA l 1) (lsA l 2) a b c) * C3 R orb f a b c ^ 2 - 32 * ((∑ l ∈ range mA, d3 (lsA l 0) (lsA l 1) (lsA l 2) a b c) * C3 R orb f a b c ^ 2) = …
  · ring
lemma lowerA (F : Facts) (f) (h : TF f) (A : Al 1 f) : 0 ≤ Fm (-50.79975) f := by
  obtain ⟨R,s⟩ := h.su
  --> R : ℝ;  s : Su R f
  have S := alsy h A
  --> S : Sy 1 f
  have t := three (R:=R) (s:=range no) orbc (fun w => (setIntegral_le_integral ((gram F w).1.mul (gram F w).1).i (.of_forall fun _ => mul_self_nonneg _)).trans (gram F w).2) (range KG) LG d (m:= -12.3-(-50.79975)) (by norm_num) (fun a k => by linarith [F.2.2.2.2.2.2.2.2.2.2.2.2.2.1 a (mem_range.1 k)]) h.s.continuous fun g m v z => ce2A F v fun a A b B k => by
    --> g : (Fin 3 → Space) → ℝ;  m : g ∈ [f, rot f, rot (rot f)];  v : ℕ → ℕ → ℝ
    --> z : ∀ (a b : ℕ), (∀ (z : Space), C2 R orb g a b z = 0) → v a b = 0;  a : ℕ;  A : a < no;  b : ℕ
    --> B : b < no;  k : 1 < 0.5 ∧ axl a = 1 ∧ axl b = 1  ⊢ v a b = 0
    have G : Sy 1 g := by simp only [List.mem_cons,List.not_mem_nil,or_false] at m; rcases m with rfl|rfl|rfl; /-> h : TF g;  A : Al 1 g;  s : Su R g;  S : Sy 1 g -/ exacts [S,S.r,S.r.r]
    exact absurd k.1 (by norm_num)
  have c := (ce3A F h.s.continuous A S R).trans t
  simp only [n0e h s] at c
  have r (f : W3) : ∫ x, rot f x^2=∫ x, f x^2 := (roti fun x => f x^2).2
  have a := low1 F h.r s.r (-50.79975)
  --> a : ((-4.1 - -50.79975 / 3) * ∫ (x : Fin 3 → Space), rot f x ^ 2) + ∑ a ∈ range no, d a * N1 R orb (rot f) a + ∫ (x : Fin 3 → Space), rot f x ^ 2 * ‖x 0 - x 1‖⁻¹ ≤ ∫ (x : Fin 3 → Space), den (-50.79975) (rot f) x
  have b := low1 F h.r.r s.r.r (-50.79975)
  --> b : ((-4.1 - -50.79975 / 3) * ∫ (x : Fin 3 → Space), rot (rot f) x ^ 2) + ∑ a ∈ range no, d a * N1 R orb (rot (rot f)) a + ∫ (x : Fin 3 → Space), rot (rot f) x ^ 2 * ‖x 0 - x 1‖⁻¹ ≤ ∫ (x : Fin 3 → Space), den (-50.79975) (rot (rot f)) x
  simp only [r] at a b
  --> a : ((-4.1 - -50.79975 / 3) * ∫ (x : Fin 3 → Space), f x ^ 2) + … + … ≤ …
  --> b : ((-4.1 - -50.79975 / 3) * ∫ (x : Fin 3 → Space), f x ^ 2) + … + … ≤ …
  unfold Fm; /-> ⊢ 0 ≤ ((∫ (x : Fin 3 → Space), den (-50.79975) f x) + ∫ (x : Fin 3 → Space), den (-50.79975) (rot f) x) + ∫ (x : Fin 3 → Space), den (-50.79975) (rot (rot f)) x -/ linarith only [a,b,c,low1 F h s (-50.79975),low2 F h s,low2 F h.r s.r,low2 F h.r.r s.r.r]
lemma ce2B (F : Facts) (v : ℕ → ℕ → ℝ) (z : ∀ a<no, ∀ b<no, ((-1):ℝ)<0.5 ∧ axl a=1 ∧ axl b=1 → v a b=0) : 0 ≤ ∑ a∈range no, ∑ b∈range no, (d a+d b+(-12.3-(-34.60592)))*v a b^2+∑ k∈range KG, (∑ a∈range no, ∑ b∈range no, LG k a b*v a b)^2 := by
  obtain ⟨⟨-,L⟩,-,⟨W,P⟩,-⟩ := F.2.2.2.2.2.2.2.2.2.2.2.2.2.2.2
  --> L : ∀ l < mqB, lqB l 0 < no ∧ lqB l 1 < no;  W : ∀ a < no, ∀ b < no, 0 < w2B a b
  --> P : psd mqB fun i j => 32 * dl i j - m2B i j
  have c := cert (range no×ˢrange no) (range KG) mqB (fun i => w2B i.1 i.2) (fun i => v i.1 i.2) (fun k => ∑ a∈range no, ∑ b∈range no, LG k a b*v a b) (fun l i => z2B l i.1 i.2) YqB (fun l => v (lqB l 0) (lqB l 1)) (fun i h => by simp only [mem_product,mem_range] at h; exact W _ h.1 _ h.2) (by simp only [sum_product]; exact P) fun l h => by
    --> l : ℕ;  h : l < mqB
    --> ⊢ ∑ i ∈ range no ×ˢ range no, z2B l i.1 i.2 * v i.1 i.2 + ∑ k ∈ range KG, YqB l k * ∑ a ∈ range no, ∑ b ∈ range no, LG k a b * v a b = 32 * v (lqB l 0) (lqB l 1)
    simp only [sum_product,z2B,sub_mul,sum_sub_distrib,mul_assoc (32:ℝ),← mul_sum,d2s (L l h)]
    --> ⊢ 32 * v (lqB l 0) (lqB l 1) - ∑ x ∈ range no, ∑ x_1 ∈ range no, (∑ x_2 ∈ range KG, YqB l x_2 * LG x_2 x x_1) * v x x_1 + … = 32 * v (lqB l 0) (lqB l 1)
    simp only [sum_mul,mul_sum,mul_assoc]; rw [sc3 (range KG)]; /-> ⊢ 32 * v (lqB l 0) (lqB l 1) - ∑ x ∈ range no, ∑ x_1 ∈ range no, ∑ x_2 ∈ range KG, YqB l x_2 * (LG x_2 x x_1 * v x x_1) + ∑ b ∈ range no, ∑ c ∈ range no, ∑ a ∈ range KG, YqB l a * (LG a b c * v b c) = 32 * v (lqB l 0) (lqB l 1) -/ ring
  --> c : 32 * ∑ l ∈ range mqB, v (lqB l 0) (lqB l 1) ^ 2 ≤ ∑ i ∈ range no ×ˢ range no, w2B i.1 i.2 * v i.1 i.2 ^ 2 + ∑ k ∈ range KG, (∑ a ∈ range no, ∑ b ∈ range no, LG k a b * v a b) ^ 2
  have e : ∑ l∈range mqB, v (lqB l 0) (lqB l 1)^2=_ := sum_congr rfl fun l h => (d2s (L l (mem_range.1 h)) (fun a b => v a b^2)).symm
  --> e : ∑ l ∈ range mqB, v (lqB l 0) (lqB l 1) ^ 2 = ∑ l ∈ range mqB, ∑ a ∈ range no, ∑ b ∈ range no, dl a (lqB l 0) * dl b (lqB l 1) * v a b ^ 2
  rw [e,sc3,← sub_nonneg,add_sub_right_comm] at c
  --> c : 0 ≤ … - 32 * ∑ b ∈ range no, ∑ c ∈ range no, ∑ a ∈ range mqB, dl b (lqB a 0) * dl c (lqB a 1) * v b c ^ 2 + …
  refine c.trans_eq (congrArg (·+_) ?_)
  --> ⊢ ∑ i ∈ range no ×ˢ range no, w2B i.1 i.2 * v i.1 i.2 ^ 2 - 32 * ∑ b ∈ range no, ∑ c ∈ range no, ∑ a ∈ range mqB, dl b (lqB a 0) * dl c (lqB a 1) * v b c ^ 2 = …
  simp only [sum_product,← sum_mul]; simp only [mul_sum,← sum_sub_distrib]
  --> ⊢ ∑ x ∈ range no, ∑ x_1 ∈ range no, (w2B x x_1 * v x x_1 ^ 2 - 32 * ((∑ i ∈ range mqB, dl x (lqB i 0) * dl x_1 (lqB i 1)) * v x x_1 ^ 2)) = …
  refine sum_congr rfl fun a A => sum_congr rfl fun b B => ?_
  --> a : ℕ;  A : a ∈ range no;  b : ℕ;  B : b ∈ range no
  --> ⊢ w2B a b * v a b ^ 2 - 32 * ((∑ i ∈ range mqB, dl a (lqB i 0) * dl b (lqB i 1)) * v a b ^ 2) = …
  unfold w2B; split_ifs with h
  --> h : -1 < 0.5 ∧ axl a = 1 ∧ axl b = 1
  --> ⊢ 1000000000 * v a b ^ 2 - 32 * ((∑ l ∈ range mqB, dl a (lqB l 0) * dl b (lqB l 1)) * v a b ^ 2) = …
  · simp [z a (mem_range.1 A) b (mem_range.1 B) h]
  --> h : ¬(-1 < 0.5 ∧ axl a = 1 ∧ axl b = 1)
  --> ⊢ (d a + d b - 12.3 - -34.60592 + 32 * ∑ l ∈ range mqB, dl a (lqB l 0) * dl b (lqB l 1)) * v a b ^ 2 - 32 * ((∑ l ∈ range mqB, dl a (lqB l 0) * dl b (lqB l 1)) * v a b ^ 2) = …
  · ring
lemma ce3B (F : Facts) {f} (cf : Continuous f) (A : Al (-1) f) (S : Sy (-1) f) (R) :
    let W F := ∑ k∈range KG, ∑ e∈range no, (∑ a∈range no, ∑ b∈range no, LG k a b*C3 R orb F a b e)^2
    0 ≤ ∑ a∈range no, ∑ b∈range no, ∑ e∈range no, (d a+d b+d e+(-12.3-(-34.60592)))*C3 R orb f a b e^2+(W f+W (rot (rot f))+W (rot f)) := by
  obtain ⟨⟨L,-⟩,⟨W,P⟩,-⟩ := F.2.2.2.2.2.2.2.2.2.2.2.2.2.2.2
  --> L : ∀ l < mB, lsB l 0 < no ∧ lsB l 1 < no ∧ lsB l 2 < no
  --> W : ∀ a < no, ∀ b < no, ∀ c < no, 0 < w3B a b c;  P : psd mB fun i j => 32 * dl i j - mmB i j
  simp only [C3r orbc cf,C3r orbc (rotc cf)]
  --> ⊢ 0 ≤ … + (∑ k ∈ range KG, ∑ e ∈ range no, (∑ a ∈ range no, ∑ b ∈ range no, LG k a b * C3 R orb f a b e) ^ 2 + ∑ x ∈ range KG, ∑ x_1 ∈ range no, (∑ x_2 ∈ range no, ∑ x_3 ∈ range no, LG x x_2 x_3 * C3 R orb f x_1 x_2 x_3) ^ 2 + ∑ x ∈ range KG, ∑ x_1 ∈ range no, (∑ x_2 ∈ range no, ∑ x_3 ∈ range no, LG x x_2 x_3 * C3 R orb f x_3 x_1 x_2) ^ 2)
  have s3 (g : ℕ → ℝ) : ∑ i∈range 3, g i=g 0+g 1+g 2 := by simp [sum_range_succ]
  let v := C3 R orb f
  let u (t a b c : ℕ) := match t with | 0 => v a b c | 1 => v c a b | _ => v b c a
  have me : mmB=m3B := by
    ext i j; by_cases h : j≤ i
    --> i j : ℕ;  h : j ≤ i  ⊢ mmB i j = m3B i j
    · simp only [mmB,mhB,h,if_true]
    --> i j : ℕ;  h : ¬j ≤ i  ⊢ mmB i j = m3B i j
    · simp only [mmB,mhB,h,show i≤j by omega,if_true,if_false,m3B,mul_comm (z3B j _ _ _),mul_comm (YB j _ _ _)]
  rw [me] at P
  --> P : psd mB fun i j => 32 * dl i j - m3B i j
  have c := cert (range no×ˢrange no×ˢrange no) (range 3×ˢrange KG×ˢrange no) mB (fun i => w3B i.1 i.2.1 i.2.2) (fun i => v i.1 i.2.1 i.2.2) (fun k => ∑ a∈range no, ∑ b∈range no, LG k.2.1 a b*u k.1 a b k.2.2) (fun l i => z3B l i.1 i.2.1 i.2.2) (fun l i => YB l i.1 i.2.1 i.2.2) (fun l => v (lsB l 0) (lsB l 1) (lsB l 2)) (fun i h => by simp only [mem_product,mem_range] at h; exact W _ h.1 _ h.2.1 _ h.2.2) (by simp only [sum_product]; exact P) fun l h => by
    --> l : ℕ;  h : l < mB
    --> ⊢ ∑ i ∈ range no ×ˢ range no ×ˢ range no, z3B l i.1 i.2.1 i.2.2 * v i.1 i.2.1 i.2.2 + ∑ k ∈ range 3 ×ˢ range KG ×ˢ range no, YB l k.1 k.2.1 k.2.2 * ∑ a ∈ range no, ∑ b ∈ range no, LG k.2.1 a b * u k.1 a b k.2.2 = 32 * v (lsB l 0) (lsB l 1) (lsB l 2)
    obtain ⟨p,q,r⟩ := L l h
    --> p : lsB l 0 < no;  q : lsB l 1 < no;  r : lsB l 2 < no
    have w a h := (F.2.2.2.2.2.2.2.2.1 a h).1
    --> w : ∀ a < no, sw a < no
    have e := c3s (R:=R) S (orbw F p) (orbw F q) (orbw F r)
    --> e : C3 R orb f (lsB l 0) (lsB l 1) (lsB l 2) = -1 * ss (lsB l 0) * ss (lsB l 1) * ss (lsB l 2) * C3 R orb f (sw (lsB l 0)) (sw (lsB l 1)) (sw (lsB l 2))
    have y0 := ysum (YB l 0) v
    --> y0 : ∑ a ∈ range no, ∑ b ∈ range no, ∑ c ∈ range no, (∑ k ∈ range KG, YB l 0 k c * LG k a b) * v a b c = ∑ k ∈ range KG, ∑ c ∈ range no, YB l 0 k c * ∑ a ∈ range no, ∑ b ∈ range no, LG k a b * v a b c
    have y1 := (sc3 _ _ _ _).trans (ysum (YB l 1) fun a b c => v c a b)
    --> y1 : ∑ a ∈ range no, ∑ b ∈ range no, ∑ c ∈ range no, (∑ k ∈ range KG, YB l 1 k a * LG k b c) * v a b c = ∑ k ∈ range KG, ∑ c ∈ range no, YB l 1 k c * ∑ a ∈ range no, ∑ b ∈ range no, LG k a b * v c a b
    have y2 := (sc3 _ _ _ _).symm.trans (ysum (YB l 2) fun a b c => v b c a)
    --> y2 : ∑ b ∈ range no, ∑ c ∈ range no, ∑ a ∈ range no, (∑ k ∈ range KG, YB l 2 k c * LG k a b) * v b c a = ∑ k ∈ range KG, ∑ c ∈ range no, YB l 2 k c * ∑ a ∈ range no, ∑ b ∈ range no, LG k a b * v b c a
    simp only [sum_product,z3B,s3,u]
    generalize (-1)*ss (lsB l 0)*ss (lsB l 1)*ss (lsB l 2)=g at e ⊢
    --> g : ℝ
    --> e : C3 R orb f (lsB l 0) (lsB l 1) (lsB l 2) = g * C3 R orb f (sw (lsB l 0)) (sw (lsB l 1)) (sw (lsB l 2))
    --> ⊢ (long)
    simp only [v] at y0 y1 y2
    --> y0 : ∑ x ∈ range no, ∑ x_1 ∈ range no, ∑ x_2 ∈ range no, (∑ k ∈ range KG, YB l 0 k x_2 * LG k x x_1) * C3 R orb f x x_1 x_2 = ∑ x ∈ range KG, ∑ x_1 ∈ range no, YB l 0 x x_1 * ∑ x_2 ∈ range no, ∑ x_3 ∈ range no, LG x x_2 x_3 * C3 R orb f x_2 x_3 x_1
    --> y1 : ∑ x ∈ range no, ∑ x_1 ∈ range no, ∑ x_2 ∈ range no, (∑ k ∈ range KG, YB l 1 k x * LG k x_1 x_2) * C3 R orb f x x_1 x_2 = ∑ x ∈ range KG, ∑ x_1 ∈ range no, YB l 1 x x_1 * ∑ x_2 ∈ range no, ∑ x_3 ∈ range no, LG x x_2 x_3 * C3 R orb f x_1 x_2 x_3
    --> y2 : ∑ x ∈ range no, ∑ x_1 ∈ range no, ∑ x_2 ∈ range no, (∑ k ∈ range KG, YB l 2 k x_1 * LG k x_2 x) * C3 R orb f x x_1 x_2 = ∑ x ∈ range KG, ∑ x_1 ∈ range no, YB l 2 x x_1 * ∑ x_2 ∈ range no, ∑ x_3 ∈ range no, LG x x_2 x_3 * C3 R orb f x_3 x_1 x_2
    --> ⊢ (long)
    simp only [v,sub_mul,add_mul,sum_add_distrib,sum_sub_distrib,mul_assoc (16:ℝ),mul_assoc g,← mul_sum,dss p q r (c3p A cf R),dss (w _ p) (w _ q) (w _ r) (c3p A cf R)]
    linarith only [e,y0,y1,y2]
  --> c : 32 * ∑ l ∈ range mB, v (lsB l 0) (lsB l 1) (lsB l 2) ^ 2 ≤ ∑ i ∈ range no ×ˢ range no ×ˢ range no, w3B i.1 i.2.1 i.2.2 * v i.1 i.2.1 i.2.2 ^ 2 + ∑ k ∈ range 3 ×ˢ range KG ×ˢ range no, (∑ a ∈ range no, ∑ b ∈ range no, LG k.2.1 a b * u k.1 a b k.2.2) ^ 2
  have e : ∑ l∈range mB, v (lsB l 0) (lsB l 1) (lsB l 2)^2=_ := sum_congr rfl fun l h => (d3s (L l (mem_range.1 h)).1 (L l (mem_range.1 h)).2.1 (L l (mem_range.1 h)).2.2 (fun a b c => v a b c^2)).symm
  --> e : ∑ l ∈ range mB, v (lsB l 0) (lsB l 1) (lsB l 2) ^ 2 = ∑ l ∈ range mB, ∑ a ∈ range no, ∑ b ∈ range no, ∑ c ∈ range no, d3 (lsB l 0) (lsB l 1) (lsB l 2) a b c * v a b c ^ 2
  rw [e,sc3,← sub_nonneg,add_sub_right_comm] at c
  --> c : 0 ≤ … - 32 * ∑ b ∈ range no, ∑ c ∈ range no, ∑ a ∈ range mB, ∑ c_1 ∈ range no, d3 (lsB a 0) (lsB a 1) (lsB a 2) b c c_1 * v b c c_1 ^ 2 + …
  refine c.trans_eq (congrArg₂ (·+·) ?_ (by simp only [sum_product,s3,u,v]))
  --> ⊢ ∑ i ∈ range no ×ˢ range no ×ˢ range no, w3B i.1 i.2.1 i.2.2 * v i.1 i.2.1 i.2.2 ^ 2 - 32 * ∑ b ∈ range no, ∑ c ∈ range no, ∑ a ∈ range mB, ∑ c_1 ∈ range no, d3 (lsB a 0) (lsB a 1) (lsB a 2) b c c_1 * v b c c_1 ^ 2 = …
  simp only [sum_product,sum_comm (s:=range mB) (t:=range no),← sum_mul]; simp only [mul_sum,← sum_sub_distrib,v]
  --> ⊢ ∑ x ∈ range no, ∑ x_1 ∈ range no, ∑ x_2 ∈ range no, (w3B x x_1 x_2 * C3 R orb f x x_1 x_2 ^ 2 - 32 * ((∑ i ∈ range mB, d3 (lsB i 0) (lsB i 1) (lsB i 2) x x_1 x_2) * C3 R orb f x x_1 x_2 ^ 2)) = …
  refine sum_congr rfl fun a A => sum_congr rfl fun b B => sum_congr rfl fun c C => ?_
  --> a : ℕ;  A : a ∈ range no;  b : ℕ;  B : b ∈ range no;  c : ℕ;  C : c ∈ range no
  --> ⊢ w3B a b c * C3 R orb f a b c ^ 2 - 32 * ((∑ i ∈ range mB, d3 (lsB i 0) (lsB i 1) (lsB i 2) a b c) * C3 R orb f a b c ^ 2) = (d a + d b + d c + (-12.3 - -34.60592)) * C3 R orb f a b c ^ 2
  unfold w3B; split_ifs with h
  --> h : sy a * sy b * sy c ≠ -1 ∨ -1 < 0.5 ∧ (axl a = 1 ∧ axl b = 1 ∨ axl b = 1 ∧ axl c = 1 ∨ axl c = 1 ∧ axl a = 1)
  --> ⊢ 1000000000 * C3 R orb f a b c ^ 2 - 32 * ((∑ l ∈ range mB, d3 (lsB l 0) (lsB l 1) (lsB l 2) a b c) * C3 R orb f a b c ^ 2) = …
  · simp [c3z F S cf (by simp) (mem_range.1 A) (mem_range.1 B) (mem_range.1 C) h]
  --> h : ¬(sy a * sy b * sy c ≠ -1 ∨ -1 < 0.5 ∧ (axl a = 1 ∧ axl b = 1 ∨ axl b = 1 ∧ axl c = 1 ∨ axl c = 1 ∧ axl a = 1))
  --> ⊢ (d a + d b + d c - 12.3 - -34.60592 + 32 * ∑ l ∈ range mB, d3 (lsB l 0) (lsB l 1) (lsB l 2) a b c) * C3 R orb f a b c ^ 2 - 32 * ((∑ l ∈ range mB, d3 (lsB l 0) (lsB l 1) (lsB l 2) a b c) * C3 R orb f a b c ^ 2) = …
  · ring
lemma lowerB (F : Facts) (f) (h : TF f) (A : Al (-1) f) : 0 ≤ Fm (-34.60592) f := by
  obtain ⟨R,s⟩ := h.su
  --> R : ℝ;  s : Su R f
  have S := alsy h A
  --> S : Sy (-1) f
  have t := three (R:=R) (s:=range no) orbc (fun w => (setIntegral_le_integral ((gram F w).1.mul (gram F w).1).i (.of_forall fun _ => mul_self_nonneg _)).trans (gram F w).2) (range KG) LG d (m:= -12.3-(-34.60592)) (by norm_num) (fun a k => by linarith [F.2.2.2.2.2.2.2.2.2.2.2.2.2.2.2.2.2.2.1 a (mem_range.1 k)]) h.s.continuous fun g m v z => ce2B F v fun a A b B k => by
    --> g : (Fin 3 → Space) → ℝ;  m : g ∈ [f, rot f, rot (rot f)];  v : ℕ → ℕ → ℝ
    --> z : ∀ (a b : ℕ), (∀ (z : Space), C2 R orb g a b z = 0) → v a b = 0;  a : ℕ;  A : a < no;  b : ℕ
    --> B : b < no;  k : -1 < 0.5 ∧ axl a = 1 ∧ axl b = 1  ⊢ v a b = 0
    have G : Sy (-1) g := by simp only [List.mem_cons,List.not_mem_nil,or_false] at m; rcases m with rfl|rfl|rfl; /-> h : TF g;  A : Al (-1) g;  s : Su R g;  S : Sy (-1) g -/ exacts [S,S.r,S.r.r]
    exact z a b (c2z F G A B k.2 R)
  have c := (ce3B F h.s.continuous A S R).trans t
  simp only [n0e h s] at c
  have r (f : W3) : ∫ x, rot f x^2=∫ x, f x^2 := (roti fun x => f x^2).2
  have a := low1 F h.r s.r (-34.60592)
  --> a : ((-4.1 - -34.60592 / 3) * ∫ (x : Fin 3 → Space), rot f x ^ 2) + ∑ a ∈ range no, d a * N1 R orb (rot f) a + ∫ (x : Fin 3 → Space), rot f x ^ 2 * ‖x 0 - x 1‖⁻¹ ≤ ∫ (x : Fin 3 → Space), den (-34.60592) (rot f) x
  have b := low1 F h.r.r s.r.r (-34.60592)
  --> b : ((-4.1 - -34.60592 / 3) * ∫ (x : Fin 3 → Space), rot (rot f) x ^ 2) + ∑ a ∈ range no, d a * N1 R orb (rot (rot f)) a + ∫ (x : Fin 3 → Space), rot (rot f) x ^ 2 * ‖x 0 - x 1‖⁻¹ ≤ ∫ (x : Fin 3 → Space), den (-34.60592) (rot (rot f)) x
  simp only [r] at a b
  --> a : ((-4.1 - -34.60592 / 3) * ∫ (x : Fin 3 → Space), f x ^ 2) + … + … ≤ …
  --> b : ((-4.1 - -34.60592 / 3) * ∫ (x : Fin 3 → Space), f x ^ 2) + … + … ≤ …
  unfold Fm; /-> ⊢ 0 ≤ ((∫ (x : Fin 3 → Space), den (-34.60592) f x) + ∫ (x : Fin 3 → Space), den (-34.60592) (rot f) x) + ∫ (x : Fin 3 → Space), den (-34.60592) (rot (rot f)) x -/ linarith only [a,b,c,low1 F h s (-34.60592),low2 F h s,low2 F h.r s.r,low2 F h.r.r s.r.r]
end
end
section
open MeasureTheory Real Finset
noncomputable section
open Numerics
def ix (t k : ℕ) : ℕ := if t=k then 1 else 0
def an (t : ℕ) (x : Space) := x 0^ix t 1*x 1^ix t 2
def pr (p : ℕ) (x : Space) := an (p%3) x*ga (ua (p/3)) (zz (uz (p/3))) x
@[fun_prop] lemma prc (p) : ContDiff ℝ (⊤:ℕ∞) (pr p) := by unfold pr an; /-> ⊢ ContDiff ℝ ↑⊤ fun x => x.ofLp 0 ^ ix (p % 3) 1 * x.ofLp 1 ^ ix (p % 3) 2 * ga (ua (p / 3)) (zz (uz (p / 3))) x -/ fun_prop
def df (t : ℕ) (a z : ℝ) (k j : Fin 3) (x : ℝ) := if j=k then (if t=j.val+1 ∧ t<3 then 1-2*a*x*x else -2*a*(x-zz z j)) else if t=j.val+1 ∧ t<3 then x else 1
lemma m3c (p : ℕ) : p%3=0 ∨ p%3=1 ∨ p%3=2 := by omega
lemma prd (p k) : dd k (pr p)=pg (df (p%3) (ua (p/3)) (uz (p/3)) k) (ua (p/3)) (zz (uz (p/3))) := by
  ext x
  --> x : Space
  --> ⊢ dd k (pr p) x = pg (df (p % 3) (ua (p / 3)) (uz (p / 3)) k) (ua (p / 3)) (zz (uz (p / 3))) x
  have a : PD (an (p%3)) k x _ := ((pdc k 0 x).fun_pow _).fun_mul ((pdc k 1 x).fun_pow _)
  --> a : PD (an (p % 3)) k x (↑(ix (p % 3) 1) * (fun x => x.ofLp 0) (x + 0 • ee k) ^ (ix (p % 3) 1 - 1) * (ee k).ofLp 0 * (x + 0 • ee k).ofLp 1 ^ ix (p % 3) 2 + (fun x => x.ofLp 0) (x + 0 • ee k) ^ ix (p % 3) 1 * (↑(ix (p % 3) 2) * (fun x => x.ofLp 1) (x + 0 • ee k) ^ (ix (p % 3) 2 - 1) * (ee k).ofLp 1))
  refine ((pdd ((prc p).differentiable (by simp) x) k).unique (pdmul a (gapd _ _ k x))).trans ?_
  rcases m3c p with h|h|h <;> fin_cases k <;> simp [h,pg,df,an,ix,ee,zz,Fin.prod_univ_three] <;> ring
lemma cenz (i j) : cen (ua i) (ua j) (zz (uz i)) (zz (uz j))=zz (uC i j) := by
  ext k; rw [cene]; /-> k : Fin 3  ⊢ (ua i * (zz (uz i)).ofLp k + ua j * (zz (uz j)).ofLp k) / (ua i + ua j) = (zz (uC i j)).ofLp k -/ fin_cases k <;> simp [zz,uC,uP]
lemma ix2 (a b k) : ix a k+ix b k ≤ 2 := by unfold ix; /-> ⊢ ((if a = k then 1 else 0) + if b = k then 1 else 0) ≤ 2 -/ split_ifs <;> omega
lemma prs {p} (a : 0<ua (p/3)) : Sm (pr p) := ⟨axb _ _ a _,(prc p).differentiable (by simp),fun k => by
  --> ⊢ BI (dd k (pr p))
  rw [prd]; refine (?_ : Tame _) _ _ a
  --> ⊢ Tame fun x => ∏ k_1, df (p % 3) (ua (p / 3)) (uz (p / 3)) k k_1 (x.ofLp k_1)
  have t j : Tame fun x => df (p%3) (ua (p/3)) (uz (p/3)) k j (x j) := by unfold df; /-> ⊢ Tame fun x => if j = k then if p % 3 = ↑j + 1 ∧ p % 3 < 3 then 1 - 2 * ua (p / 3) * x.ofLp j * x.ofLp j else -2 * ua (p / 3) * (x.ofLp j - (zz (uz (p / 3))).ofLp j) else if p % 3 = ↑j + 1 ∧ p % 3 < 3 then x.ofLp j else 1 -/ split_ifs <;> tame
  simp only [Fin.prod_univ_three]; /-> ⊢ Tame fun x => df (p % 3) (ua (p / 3)) (uz (p / 3)) k 0 (x.ofLp 0) * df (p % 3) (ua (p / 3)) (uz (p / 3)) k 1 (x.ofLp 1) * df (p % 3) (ua (p / 3)) (uz (p / 3)) k 2 (x.ofLp 2) -/ exact ((t 0).mul (t 1)).mul (t 2)⟩
section
variable {p q : ℕ} (a : 0<ua (p/3)) (b : 0<ua (q/3))
include a b
lemma gpz (x) : ga (ua (p/3)) (zz (uz (p/3))) x*ga (ua (q/3)) (zz (uz (q/3))) x=exp (-(uM (p/3) (q/3)*(uz (p/3)-uz (q/3))^2))*ga (uP (p/3) (q/3)) (zz (uC (p/3) (q/3))) x := by rw [gprod a b,cenz,zzn]; /-> ⊢ rexp (-(ua (p / 3) * ua (q / 3) / (ua (p / 3) + ua (q / 3)) * (uz (p / 3) - uz (q / 3)) ^ 2)) * ga (ua (p / 3) + ua (q / 3)) (zz (uC (p / 3) (q / 3))) x = … -/ rfl
lemma prp (x) : pr p x*pr q x=exp (-(uM (p/3) (q/3)*(uz (p/3)-uz (q/3))^2))*ax (ix (p%3) 1+ix (q%3) 1) (ix (p%3) 2+ix (q%3) 2) (uP (p/3) (q/3)) (uC (p/3) (q/3)) x := by
  rw [pr,pr,mul_mul_mul_comm,gpz a b]; unfold an ax; /-> ⊢ x.ofLp 0 ^ ix (p % 3) 1 * x.ofLp 1 ^ ix (p % 3) 2 * (x.ofLp 0 ^ ix (q % 3) 1 * x.ofLp 1 ^ ix (q % 3) 2) * (… * ga (uP (p / 3) (q / 3)) (zz (uC (p / 3) (q / 3))) x) = rexp (-(uM (p / 3) (q / 3) * (uz (p / 3) - uz (q / 3)) ^ 2)) * (x.ofLp 0 ^ (ix (p % 3) 1 + ix (q % 3) 1) * x.ofLp 1 ^ (ix (p % 3) 2 + ix (q % 3) 2) * ga (uP (p / 3) (q / 3)) (zz (uC (p / 3) (q / 3))) x) -/ ring
lemma pgg (f g : Fin 3 → ℝ → ℝ) (h : ∀ j, Pol fun x => f j x*g j x) : ip (pg f (ua (p/3)) (zz (uz (p/3)))) (pg g (ua (q/3)) (zz (uz (q/3))))=uK (p/3) (q/3)*∏ j, Ex (fun x => f j x*g j x) (zz (uC (p/3) (q/3)) j) (1/(2*uP (p/3) (q/3))) := by
  rw [uK,mul_assoc,← pgS (p:=uP _ _) h (add_pos a b),← integral_const_mul,ip]; congr 1; ext x
  --> x : Space
  --> ⊢ pg f (ua (p / 3)) (zz (uz (p / 3))) x * pg g (ua (q / 3)) (zz (uz (q / 3))) x = rexp (-(uM (p / 3) (q / 3) * (uz (p / 3) - uz (q / 3)) ^ 2)) * pg (fun k x => f k x * g k x) (uP (p / 3) (q / 3)) (zz (uC (p / 3) (q / 3))) x
  simp only [pg,prod_mul_distrib]; rw [mul_mul_mul_comm,gpz a b]; /-> ⊢ ((∏ x_1, f x_1 (x.ofLp x_1)) * ∏ x_1, g x_1 (x.ofLp x_1)) * (… * ga (uP (p / 3) (q / 3)) (zz (uC (p / 3) (q / 3))) x) = rexp (-(uM (p / 3) (q / 3) * (uz (p / 3) - uz (q / 3)) ^ 2)) * (((∏ x_1, f x_1 (x.ofLp x_1)) * ∏ x_1, g x_1 (x.ofLp x_1)) * ga (uP (p / 3) (q / 3)) (zz (uC (p / 3) (q / 3))) x) -/ ring
lemma prS : HI (fun x => pr p x*pr q x) (uS p q) := by
  refine ⟨((prs a).b.mul (prs b).b).i,?_⟩
  --> ⊢ ∫ (x : Space), (fun x => pr p x * pr q x) x = uS p q
  have e p : pr p=pg (fun j x => if p%3=j.val+1 then x else 1) (ua (p/3)) (zz (uz (p/3))) := by
    ext x; simp only [pg,Fin.prod_univ_three]; /-> x : Space  ⊢ pr p x = (((if p % 3 = ↑0 + 1 then x.ofLp 0 else 1) * if p % 3 = ↑1 + 1 then x.ofLp 1 else 1) * if p % 3 = ↑2 + 1 then x.ofLp 2 else 1) * ga (ua (p / 3)) (zz (uz (p / 3))) x -/ rcases m3c p with h|h|h <;> simp [pr,an,ix,h]
  change ip _ _=_
  --> ⊢ ip (pr p) (pr q) = uS p q
  rw [e p,e q,pgg a b _ _ fun j => by split_ifs <;> pol,Fin.prod_univ_three]
  rcases m3c p with h|h|h <;> rcases m3c q with k|k|k <;> norm_num [uS,dle,h,k,Ex,q2,q4,zz]
lemma prT : iT (pr p) (pr q)=uS p q*uM (p/3) (q/3)*(5-2*dl (p%3) 0-2*uM (p/3) (q/3)*(uz (p/3)-uz (q/3))^2)*2 := by
  have P s t a b y z k j : Pol fun x => df s a y k j x*df t b z k j x := by unfold df; /-> ⊢ Pol fun x => (if j = k then if s = ↑j + 1 ∧ s < 3 then 1 - 2 * a * x * x else -2 * a * (x - (zz y).ofLp j) else if s = ↑j + 1 ∧ s < 3 then x else 1) * if j = k then if t = ↑j + 1 ∧ t < 3 then 1 - 2 * b * x * x else -2 * b * (x - (zz z).ofLp j) else if t = ↑j + 1 ∧ t < 3 then x else 1 -/ split_ifs <;> pol
  simp only [iT,prd,pgg a b _ _ (P _ _ _ _ _ _ _),Fin.prod_univ_three,Fin.sum_univ_three,uS]
  rcases m3c p with h|h|h <;> rcases m3c q with k|k|k <;> simp [h,k,df,dle,zz,-mul_eq_zero] <;> simp only [Ex,q2,q4,uM,uC,uP] <;> field_simp <;> ring
lemma prV (z) : HI (fun x => pr p x*pr q x/‖x-zz z‖) (uV p q z) := by
  refine ⟨((prs a).b.mul (prs b).b).dv _,?_⟩
  --> ⊢ ∫ (x : Space), (fun x => pr p x * pr q x / ‖x - zz z‖) x = uV p q z
  simp only [prp a b,mul_div_assoc,integral_const_mul]
  --> ⊢ rexp (-(uM (p / 3) (q / 3) * (uz (p / 3) - uz (q / 3)) ^ 2)) * ∫ (a : Space), ax (ix (p % 3) 1 + ix (q % 3) 1) (ix (p % 3) 2 + ix (q % 3) 2) (uP (p / 3) (q / 3)) (uC (p / 3) (q / 3)) a / ‖a - zz z‖ = uV p q z
  rw [axV (p:=uP _ _) (ix2 ..) (ix2 ..) (add_pos a b),← mul_assoc,show mV=nV by ext; simp [mV,nV,dl]]; /-> ⊢ … * √(π / uP (p / 3) (q / 3)) ^ 3 * (2 * √(uP (p / 3) (q / 3)) / √π * ∑ a ∈ range 2, ∑ b ∈ range 2, nV (ix (p % 3) 1 + ix (q % 3) 1) (uP (p / 3) (q / 3)) a * nV (ix (p % 3) 2 + ix (q % 3) 2) (uP (p / 3) (q / 3)) b * bo (a + b) (uP (p / 3) (q / 3) * (z - uC (p / 3) (q / 3)) ^ 2)) = uV p q z -/ rfl
lemma prW {r s} (c : 0<ua (r/3)) (e : 0<ua (s/3)) : HI (fun x : Space×Space => pr p x.1*pr q x.1*(pr r x.2*pr s x.2)/‖x.1-x.2‖) (uW p q r s) := by
  refine ⟨((prs a).b.mul (prs b).b).d2 ((prs c).b.mul (prs e).b),?_⟩
  --> ⊢ ∫ (x : Space × Space), (fun x => pr p x.1 * pr q x.1 * (pr r x.2 * pr s x.2) / ‖x.1 - x.2‖) x = uW p q r s
  have z (a b c d e : ℝ) : a*b*(c*d)/e=a*c*(b*d/e) := by ring
  simp only [prp a b,prp c e,z,integral_const_mul]
  --> ⊢ rexp (-(uM (p / 3) (q / 3) * (uz (p / 3) - uz (q / 3)) ^ 2)) * rexp (-(uM (r / 3) (s / 3) * (uz (r / 3) - uz (s / 3)) ^ 2)) * ∫ (a : Space × Space), ax (ix (p % 3) 1 + ix (q % 3) 1) (ix (p % 3) 2 + ix (q % 3) 2) (uP (p / 3) (q / 3)) (uC (p / 3) (q / 3)) a.1 * ax (ix (r % 3) 1 + ix (s % 3) 1) (ix (r % 3) 2 + ix (s % 3) 2) (uP (r / 3) (s / 3)) (uC (r / 3) (s / 3)) a.2 / ‖a.1 - a.2‖ = uW p q r s
  rw [axW (p:=uP _ _) (q:=uP _ _) (ix2 ..) (ix2 ..) (ix2 ..) (ix2 ..) (add_pos a b) (add_pos c e)]
  simp only [uW,uB,uK,mul_sum,ix,show nW=mW by ext; simp only [nW,mW,dl,Nat.cast_ite,Nat.cast_one,Nat.cast_zero],show boys=bo from rfl]; sg; sg; /-> x✝² : x✝³ ∈ range 3;  x✝ : x✝¹ ∈ range 3  ⊢ (long) -/ ac_rfl
end
def I3 := range (3*ng)×ˢrange (3*ng)×ˢrange (3*ng)
def p3 (i : ℕ×ℕ×ℕ) : W3 := fun x => pr i.1 (x 0)*pr i.2.1 (x 1)*pr i.2.2 (x 2)
def dp3 (k : Fin 3) (i : ℕ×ℕ×ℕ) : W3 := fun x => dd k (pr i.1) (x 0)*pr i.2.1 (x 1)*pr i.2.2 (x 2)
def wf (T : ℕ → ℕ → ℕ → ℝ) := lc I3 (fun i => T i.1 i.2.1 i.2.2) p3
def ev (E : ℝ) (T : ℕ → ℕ → ℕ → ℝ) := ∑ p∈range (3*ng), ∑ q∈range (3*ng), ∑ i∈range (3*ng), ∑ j∈range (3*ng), (uW p i q j+(uH p i-E/3*uS p i)*uS q j)*∑ r∈range (3*ng), T p q r*∑ s∈range (3*ng), T i j s*uS r s
lemma wfe (F : Facts) (E T) : Gd E (wf T) ∧ ∫ x, den E (wf T) x=ev E T := by
  have P {i} (h : i∈I3) : 0<ua (i.1/3) ∧ 0<ua (i.2.1/3) ∧ 0<ua (i.2.2/3) := by
    simp only [I3,mem_product,mem_range] at h
    --> h : i.1 < 3 * ng ∧ i.2.1 < 3 * ng ∧ i.2.2 < 3 * ng
    refine ⟨?_,?_,?_⟩ <;> exact F.2.2.2.2.2.2.2.2.2.1 _ (by omega)
  have C : ContDiff ℝ (⊤:ℕ∞) (wf T) := by unfold wf lc p3; /-> ⊢ ContDiff ℝ ↑⊤ fun x => ∑ i ∈ I3, (fun i => T i.1 i.2.1 i.2.2) i * (pr i.1 (x 0) * pr i.2.1 (x 1) * pr i.2.2 (x 2)) -/ fun_prop
  let t (i : ℕ×ℕ×ℕ) := T i.1 i.2.1 i.2.2
  have w : wf T=lc I3 t p3 := rfl
  have D k x : DD k (wf T) x=lc I3 t (dp3 k) x := by
    have e : (fun y => wf T ![y,x 1,x 2])=lc I3 (fun i => t i*pr i.2.1 (x 1)*pr i.2.2 (x 2)) fun i => pr i.1 := by
      ext y; simp only [w,lc]; sg; simp [p3]; /-> y : Space;  x✝¹ : ℕ × ℕ × ℕ;  x✝ : x✝¹ ∈ I3  ⊢ t x✝¹ * (pr x✝¹.1 y * pr x✝¹.2.1 (x 1) * pr x✝¹.2.2 (x 2)) = t x✝¹ * pr x✝¹.2.1 (x 1) * pr x✝¹.2.2 (x 2) * pr x✝¹.1 y -/ ring
    conv_lhs => rw [← v3 x]
    --> ⊢ DD k (wf T) ![x 0, x 1, x 2] = lc I3 t (dp3 k) x
    rw [DDe (C.differentiable (by simp)),e,lcd fun i h => prs (P h).1]; simp only [lc,dp3]; sg; /-> x✝¹ : ℕ × ℕ × ℕ;  x✝ : x✝¹ ∈ I3  ⊢ t x✝¹ * pr x✝¹.2.1 (x 1) * pr x✝¹.2.2 (x 2) * dd k (pr x✝¹.1) (x 0) = t x✝¹ * (dd k (pr x✝¹.1) (x 0) * pr x✝¹.2.1 (x 1) * pr x✝¹.2.2 (x 2)) -/ ring
  have K k := bil (μ:=volume) (s:=I3) (f:=dp3 k) (g:=dp3 k) (w:=fun _ => 1) (m:=fun i j => uS i.2.2 j.2.2*(ip (dd k (pr i.1)) (dd k (pr j.1))*uS i.2.1 j.2.1)) (fun i a j b => (((HI.of (((prs (P a).1).g k).mul ((prs (P b).1).g k)).i).p2 (prS (P a).2.1 (P b).2.1)).p3 (prS (P a).2.2 (P b).2.2)).cv (fun x => by simp only [dp3]; ring) rfl) t t
  --> K : ∀ (k : Fin 3), Integrable (fun x => lc I3 t (dp3 k) x * lc I3 t (dp3 k) x * 1) volume ∧ ∫ (x : Fin 3 → Space), lc I3 t (dp3 k) x * lc I3 t (dp3 k) x * 1 = cg I3 t (fun i j => uS i.2.2 j.2.2 * (ip (dd k (pr i.1)) (dd k (pr j.1)) * uS i.2.1 j.2.1)) t
  have V := bil (μ:=volume) (s:=I3) (f:=p3) (g:=p3) (w:=fun x => ‖x 0-x 1‖⁻¹+vn (x 0)-E/3) (m:=fun i j => uS i.2.2 j.2.2*(uW i.1 j.1 i.2.1 j.2.1+(-7*uV i.1 j.1 (-0.175)+ -1*uV i.1 j.1 1.225+ -E/3*uS i.1 j.1)*uS i.2.1 j.2.1)) (fun i a j b => by
    --> i : ℕ × ℕ × ℕ;  a : i ∈ I3;  j : ℕ × ℕ × ℕ;  b : j ∈ I3
    --> ⊢ Integrable (fun x => p3 i x * p3 j x * (‖x 0 - x 1‖⁻¹ + vn (x 0) - E / 3)) volume ∧ ∫ (x : Fin 3 → Space), p3 i x * p3 j x * (‖x 0 - x 1‖⁻¹ + vn (x 0) - E / 3) = uS i.2.2 j.2.2 * (uW i.1 j.1 i.2.1 j.2.1 + (-7 * uV i.1 j.1 (-0.175) + -1 * uV i.1 j.1 1.225 + -E / 3 * uS i.1 j.1) * uS i.2.1 j.2.1)
    have a := P a; have b := P b
    --> a : 0 < ua (i.1 / 3) ∧ 0 < ua (i.2.1 / 3) ∧ 0 < ua (i.2.2 / 3)
    --> b : 0 < ua (j.1 / 3) ∧ 0 < ua (j.2.1 / 3) ∧ 0 < ua (j.2.2 / 3)
    exact (((prW a.1 b.1 a.2.1 b.2.1).add (((((prV a.1 b.1 (-0.175)).sm (-7)).add ((prV a.1 b.1 1.225).sm (-1))).add ((prS a.1 b.1).sm (-E/3))).p2 (prS a.2.1 b.2.1))).p3 (prS a.2.2 b.2.2)).cv (fun x => by simp only [p3,vn]; ring) rfl) t t
  --> V : Integrable (fun x => lc I3 t p3 x * lc I3 t p3 x * (‖x 0 - x 1‖⁻¹ + vn (x 0) - E / 3)) volume ∧ ∫ (x : Fin 3 → Space), lc I3 t p3 x * lc I3 t p3 x * (‖x 0 - x 1‖⁻¹ + vn (x 0) - E / 3) = cg I3 t (fun i j => uS i.2.2 j.2.2 * (uW i.1 j.1 i.2.1 j.2.1 + (-7 * uV i.1 j.1 (-0.175) + -1 * uV i.1 j.1 1.225 + -E / 3 * uS i.1 j.1) * uS i.2.1 j.2.1)) t
  have H : HI (den E (wf T)) (ev E T) := (((HI.sum univ K).sm (1/2)).add V).cv (fun x => by simp only [den,D]; simp only [w,Fin.sum_univ_three]; ring) (by
    --> ⊢ 1 / 2 * ∑ i, cg I3 t (fun i_1 j => uS i_1.2.2 j.2.2 * (ip (dd i (pr i_1.1)) (dd i (pr j.1)) * uS i_1.2.1 j.2.1)) t + cg I3 t (fun i j => uS i.2.2 j.2.2 * (uW i.1 j.1 i.2.1 j.2.1 + (-7 * uV i.1 j.1 (-0.175) + -1 * uV i.1 j.1 1.225 + -E / 3 * uS i.1 j.1) * uS i.2.1 j.2.1)) t = ev E T
    trans ∑ i∈I3, ∑ j∈I3, (uW i.1 j.1 i.2.1 j.2.1+(uH i.1 j.1-E/3*uS i.1 j.1)*uS i.2.1 j.2.1)*(t i*(t j*uS i.2.2 j.2.2))
    --> ⊢ … = ∑ i ∈ I3, ∑ j ∈ I3, (uW i.1 j.1 i.2.1 j.2.1 + (uH i.1 j.1 - E / 3 * uS i.1 j.1) * uS i.2.1 j.2.1) * (t i * (t j * uS i.2.2 j.2.2))
    · simp only [Fin.sum_univ_three]; simp only [cg,mul_sum,← sum_add_distrib]
      refine sum_congr rfl fun i a => sum_congr rfl fun j b => ?_
      --> i : ℕ × ℕ × ℕ;  a : i ∈ I3;  j : ℕ × ℕ × ℕ;  b : j ∈ I3
      --> ⊢ 1 / 2 * (t i * (t j * (uS i.2.2 j.2.2 * (ip (dd 0 (pr i.1)) (dd 0 (pr j.1)) * uS i.2.1 j.2.1))) + t i * (t j * (uS i.2.2 j.2.2 * (ip (dd 1 (pr i.1)) (dd 1 (pr j.1)) * uS i.2.1 j.2.1))) + t i * (t j * (uS i.2.2 j.2.2 * (ip (dd 2 (pr i.1)) (dd 2 (pr j.1)) * uS i.2.1 j.2.1)))) + t i * (t j * (uS i.2.2 j.2.2 * …)) = …
      have := prT (P a).1 (P b).1
      --> this : iT (pr i.1) (pr j.1) = uS i.1 j.1 * uM (i.1 / 3) (j.1 / 3) * (5 - 2 * dl (i.1 % 3) 0 - 2 * uM (i.1 / 3) (j.1 / 3) * (uz (i.1 / 3) - uz (j.1 / 3)) ^ 2) * 2
      rw [iT,Fin.sum_univ_three] at this; unfold uH
      --> this : ip (dd 0 (pr i.1)) (dd 0 (pr j.1)) + ip (dd 1 (pr i.1)) (dd 1 (pr j.1)) + ip (dd 2 (pr i.1)) (dd 2 (pr j.1)) = …
      --> ⊢ … = (uW i.1 j.1 i.2.1 j.2.1 + (uS i.1 j.1 * uM (i.1 / 3) (j.1 / 3) * (5 - 2 * dl (i.1 % 3) 0 - 2 * uM (i.1 / 3) (j.1 / 3) * (uz (i.1 / 3) - uz (j.1 / 3)) ^ 2) - 7 * uV i.1 j.1 (-0.175) - uV i.1 j.1 1.225 - E / 3 * uS i.1 j.1) * uS i.2.1 j.2.1) * (t i * (t j * uS i.2.2 j.2.2))
      linear_combination t i*t j*uS i.2.2 j.2.2*uS i.2.1 j.2.1/2*this
    --> ⊢ ∑ i ∈ I3, ∑ j ∈ I3, (uW i.1 j.1 i.2.1 j.2.1 + (uH i.1 j.1 - E / 3 * uS i.1 j.1) * uS i.2.1 j.2.1) * (t i * (t j * uS i.2.2 j.2.2)) = ev E T
    · simp only [ev,I3,sum_product,mul_sum,t]; sg; sg; exact sc3 ..)
  have I (u : ℕ → Space → ℝ) (h : ∀ i∈I3, BI (u i.1)) := (bil (μ:=volume) (s:=I3) (f:=fun i x => u i.1 (x 0)*pr i.2.1 (x 1)*pr i.2.2 (x 2)) (g:=p3) (w:=fun _ => 1) (fun i a j b => ⟨((((HI.of ((h i a).mul (prs (P b).1).b).i).p2 (prS (P a).2.1 (P b).2.1)).p3 (prS (P a).2.2 (P b).2.2)).cv (fun x => by simp only [p3]; ring) rfl).1,rfl⟩) t t).1
  --> I : ∀ (u : ℕ → Space → ℝ), (∀ i ∈ I3, BI (u i.1)) → Integrable (fun x => lc I3 t (fun i x => u i.1 (x 0) * pr i.2.1 (x 1) * pr i.2.2 (x 2)) x * lc I3 t p3 x * 1) volume
  simp only [mul_one] at I
  --> I : ∀ (u : ℕ → Space → ℝ), (∀ i ∈ I3, BI (u i.1)) → Integrable (fun x => …) volume
  exact ⟨⟨C,H.1,I pr fun i h => (prs (P h).1).b,fun k => by simp only [D]; exact I (fun p => dd k (pr p)) fun i h => (prs (P h).1).g k⟩,H.2⟩
end
end
section
open MeasureTheory Real Finset
noncomputable section
open Numerics
lemma wfr (T) : rot (wf T)=wf fun p q r => T q r p := by
  ext x; simp only [rot,wf,lc,I3,sum_product]; rw [← sc3]; sg; sg; sg; congr 1; simp [p3]; /-> x : Fin 3 → Space;  x✝⁵ : ℕ;  x✝⁴ : x✝⁵ ∈ range (3 * ng);  x✝³ : ℕ;  x✝² : x✝³ ∈ range (3 * ng);  x✝¹ : ℕ;  x✝ : x✝¹ ∈ range (3 * ng)  ⊢ pr x✝³ (x 1) * pr x✝¹ (x 2) * pr x✝⁵ (x 0) = pr x✝⁵ (x 0) * pr x✝³ (x 1) * pr x✝¹ (x 2) -/ ring
lemma wfs (T x y z) : wf (fun p q r => T q p r) ![x,y,z]=wf T ![y,x,z] := by
  simp only [wf,lc,I3,sum_product]; rw [sum_comm]; sg; sg; sg; congr 1; /-> x✝⁵ : ℕ;  x✝⁴ : x✝⁵ ∈ range (3 * ng);  x✝³ : ℕ;  x✝² : x✝³ ∈ range (3 * ng);  x✝¹ : ℕ;  x✝ : x✝¹ ∈ range (3 * ng)  ⊢ p3 (x✝³, x✝⁵, x✝¹) ![x, y, z] = p3 (x✝⁵, x✝³, x✝¹) ![y, x, z] -/ exact congrArg (·*_) (mul_comm _ _)
def prj (U : ℕ → ℕ → ℕ → ℝ) (p q r : ℕ) := 2*U p q r-2*U q p r+U r q p+U p r q-U r p q-U q r p
lemma wfp (U x y z) : wf (prj U) ![x,y,z]=2*wf U ![x,y,z]-2*wf U ![y,x,z]+wf U ![z,y,x]+wf U ![x,z,y]-wf U ![z,x,y]-wf U ![y,z,x] := by
  have r (T : ℕ → ℕ → ℕ → ℝ) x y z : wf (fun p q r => T q r p) ![x,y,z]=wf T ![y,z,x] := (congrFun (wfr T) ![x,y,z]).symm
  rw [← wfs U x y z,← r U x y z,← (r (fun p q r => U q r p) x y z).trans (r U y z x),← (wfs (fun p q r => U q r p) x y z).trans (r U y x z),← (r (fun p q r => U q p r) x y z).trans (wfs U y z x)]
  --> ⊢ wf (prj U) ![x, y, z] = 2 * wf U ![x, y, z] - 2 * wf (fun p q r => U q p r) ![x, y, z] + wf (fun p q r => U r q p) ![x, y, z] + wf (fun p q r => U p r q) ![x, y, z] - wf (fun p q r => U r p q) ![x, y, z] - wf (fun p q r => U q r p) ![x, y, z]
  simp only [wf,lc,prj,mul_sum,← sum_add_distrib,← sum_sub_distrib]; sg; /-> x✝¹ : ℕ × ℕ × ℕ;  x✝ : x✝¹ ∈ I3  ⊢ (long) -/ ring
lemma s3n (n) (f : ℕ → ℝ) : ∑ i∈range (3*n), f i=∑ a∈range n, (f (3*a)+f (3*a+1)+f (3*a+2)) := by
  induction n with
  | zero => simp
  | succ n h => simp only [Nat.mul_succ,sum_range_succ,h]; ring
lemma alp {s U} (S : s*s=1) (h : Sy s (wf U)) : Al s (wf (prj U)) := by
  have e (x : Fin 3 → Space) := wfp U (x 0) (x 1) (x (2:Fin 3))
  --> e : ∀ (x : Fin 3 → Space), wf (prj U) ![x 0, x 1, x 2] = 2 * wf U ![x 0, x 1, x 2] - 2 * wf U ![x 1, x 0, x 2] + wf U ![x 2, x 1, x 0] + wf U ![x 0, x 2, x 1] - wf U ![x 2, x 0, x 1] - wf U ![x 1, x 2, x 0]
  conv at e => intro x; lhs; rw [v3]
  --> e : ∀ (x : Fin 3 → Space), wf (prj U) x = …
  have r t x : wf (prj U) (rf t∘x)=s*wf (prj U) x := by rw [e,e]; simp only [Function.comp_apply,h t]; /-> ⊢ 2 * (s * wf U ![x 0, x 1, x 2]) - 2 * (s * wf U ![x 1, x 0, x 2]) + s * wf U ![x 2, x 1, x 0] + s * wf U ![x 0, x 2, x 1] - s * wf U ![x 2, x 0, x 1] - s * wf U ![x 1, x 2, x 0] = s * (2 * wf U ![x 0, x 1, x 2] - 2 * wf U ![x 1, x 0, x 2] + wf U ![x 2, x 1, x 0] + wf U ![x 0, x 2, x 1] - wf U ![x 2, x 0, x 1] - wf U ![x 1, x 2, x 0]) -/ ring
  have q t x : wf (prj U) (rotateAboutZ t∘x)=wf (prj U) x := by
    rw [show rotateAboutZ t∘x=rf t∘rf 0∘x by funext i; simp [rf,rotateAboutZ],r,r,← mul_assoc,S,one_mul]
  refine ⟨fun i j a b x => ?_,fun j a x => ?_,fun t x => by simp [q,two_mul],fun x => ?_⟩
  --> i j : Fin 3;  a : i ≠ j;  b : ↑i < 2 ↔ ↑j < 2;  x : Fin 3 → Space
  --> ⊢ wf (prj U) (x ∘ ⇑(Equiv.swap i j)) = -wf (prj U) x
  · rw [show Equiv.swap i j=Equiv.swap 0 1 by revert i j; decide,sw01,wfp,e]; /-> ⊢ 2 * wf U ![x 1, x 0, x 2] - 2 * wf U ![x 0, x 1, x 2] + wf U ![x 2, x 0, x 1] + wf U ![x 1, x 2, x 0] - wf U ![x 2, x 1, x 0] - wf U ![x 0, x 2, x 1] = -(2 * wf U ![x 0, x 1, x 2] - 2 * wf U ![x 1, x 0, x 2] + wf U ![x 2, x 1, x 0] + wf U ![x 0, x 2, x 1] - wf U ![x 2, x 0, x 1] - wf U ![x 1, x 2, x 0]) -/ ring
  --> j : Fin 3;  a : 2 ≤ ↑j;  x : Fin 3 → Space
  --> ⊢ wf (prj U) x = ∑ i with ↑i < 2, wf (prj U) (x ∘ ⇑(Equiv.swap i j))
  · obtain rfl : j=2 := by omega
    --> ⊢ wf (prj U) x = ∑ i with ↑i < 2, wf (prj U) (x ∘ ⇑(Equiv.swap i 2))
    rw [spsum,wfp,wfp,e]; ring
  --> x : Fin 3 → Space  ⊢ wf (prj U) ((fun r => !₂[r.ofLp 0, -r.ofLp 1, r.ofLp 2]) ∘ x) = s * wf (prj U) x
  · rw [← r 0]; congr 2; funext y; /-> y : Space  ⊢ !₂[y.ofLp 0, -y.ofLp 1, y.ofLp 2] = rf 0 y -/ simp [rf,rotateAboutZ]
lemma syA : Sy 1 (wf uUA) := by
  intro t x y z
  --> t : ℝ;  x y z : Space  ⊢ wf uUA ![rf t x, rf t y, rf t z] = 1 * wf uUA ![x, y, z]
  simp only [wf,lc,I3,sum_product]; simp only [s3n,← sum_add_distrib]; simp only [mul_sum]
  refine sum_congr rfl fun a _ => sum_congr rfl fun b _ => sum_congr rfl fun c _ => ?_
  --> a : ℕ;  x✝² : a ∈ range ng;  b : ℕ;  x✝¹ : b ∈ range ng;  c : ℕ;  x✝ : c ∈ range ng  ⊢ (long)
  have n (a : ℕ) : 3*a/3=a ∧ (3*a+1)/3=a ∧ (3*a+2)/3=a ∧ 3*a%3=0 ∧ (3*a+1)%3=1 ∧ (3*a+2)%3=2 := by omega
  have g a z x : ga a (zz z) (rf t x)=ga a (zz z) x := by simp only [ga,rfn]
  simp only [uUA,p3,pr,n]
  simp [uA,dle,g,an,ix]
  simp [rf,rotateAboutZ]
  ring_nf; simp only [sin_sq]; ring
lemma finA (F : Facts) : reference.groundEnergy∈Set.Icc ((-50.79975)+5) ((-50.73201)+5) := by
  refine bounds (f:=wf uTA) (lowerA F) (alp (by norm_num) syA) (wfe F _ _).1 ?_ ?_ ?_
  --> ⊢ Gd (-50.73201) (rot (wf uTA))
  · simp only [wfr]; /-> ⊢ Gd (-50.73201) (wf fun p q r => uTA q r p) -/ exact (wfe F _ _).1
  --> ⊢ Gd (-50.73201) (rot (rot (wf uTA)))
  · simp only [wfr]; /-> ⊢ Gd (-50.73201) (wf fun p q r => uTA r p q) -/ exact (wfe F _ _).1
  --> ⊢ Fm (-50.73201) (wf uTA) < 0
  refine lt_of_eq_of_lt ?_ F.2.2.2.2.2.2.2.2.2.2.2.2.2.2.1
  --> ⊢ Fm (-50.73201) (wf uTA) = ∑ p ∈ range (3 * ng), ∑ q ∈ range (3 * ng), ∑ i ∈ range (3 * ng), ∑ j ∈ range (3 * ng), (uW p i q j + (uH p i - -50.73201 / 3 * uS p i) * uS q j) * ∑ t ∈ range 3, ∑ r ∈ range (3 * ng), uRA t p q r * uQA i j t r
  simp only [Fm,wfr,(wfe F _ _).2,ev,← sum_add_distrib]; sg; sg; sg; sg
  --> x✝⁷ : ℕ;  x✝⁶ : x✝⁷ ∈ range (3 * ng);  x✝⁵ : ℕ;  x✝⁴ : x✝⁵ ∈ range (3 * ng);  x✝³ : ℕ
  --> x✝² : x✝³ ∈ range (3 * ng);  x✝¹ : ℕ;  x✝ : x✝¹ ∈ range (3 * ng)  ⊢ (long)
  rw [← mul_add,← mul_add]; congr 1
  --> ⊢ ∑ r ∈ range (3 * ng), uTA x✝⁷ x✝⁵ r * ∑ s ∈ range (3 * ng), uTA x✝³ x✝¹ s * uS r s + ∑ x ∈ range (3 * ng), uTA x✝⁵ x x✝⁷ * ∑ x_1 ∈ range (3 * ng), uTA x✝¹ x_1 x✝³ * uS x x_1 + ∑ x ∈ range (3 * ng), uTA x x✝⁷ x✝⁵ * ∑ x_1 ∈ range (3 * ng), uTA x_1 x✝³ x✝¹ * uS x x_1 = ∑ t ∈ range 3, ∑ r ∈ range (3 * ng), uRA t x✝⁷ x✝⁵ r * uQA x✝³ x✝¹ t r
  simp [sum_range_succ,uQA,uRA]; /-> ⊢ … = ∑ r ∈ range (3 * ng), uTA x✝⁷ x✝⁵ r * ∑ s ∈ range (3 * ng), uTA x✝³ x✝¹ s * uS r s + ∑ x ∈ range (3 * ng), uTA x x✝⁷ x✝⁵ * ∑ x_1 ∈ range (3 * ng), uTA x_1 x✝³ x✝¹ * uS x x_1 + ∑ x ∈ range (3 * ng), uTA x✝⁵ x x✝⁷ * ∑ x_1 ∈ range (3 * ng), uTA x✝¹ x_1 x✝³ * uS x x_1 -/ ring
lemma syB : Sy (-1) (wf uUB) := …  -- left out, as it's much like another proof
lemma finB (F : Facts) : states.groundEnergy∈Set.Icc ((-34.60592)+5) ((-34.56856)+5) := by
  refine bounds (f:=wf uTB) (lowerB F) (alp (by norm_num) syB) (wfe F _ _).1 ?_ ?_ ?_
  --> ⊢ Gd (-34.56856) (rot (wf uTB))
  · simp only [wfr]; /-> ⊢ Gd (-34.56856) (wf fun p q r => uTB q r p) -/ exact (wfe F _ _).1
  --> ⊢ Gd (-34.56856) (rot (rot (wf uTB)))
  · simp only [wfr]; /-> ⊢ Gd (-34.56856) (wf fun p q r => uTB r p q) -/ exact (wfe F _ _).1
  --> ⊢ Fm (-34.56856) (wf uTB) < 0
  refine lt_of_eq_of_lt ?_ F.2.2.2.2.2.2.2.2.2.2.2.2.2.2.2.2.2.2.2.1
  --> ⊢ Fm (-34.56856) (wf uTB) = ∑ p ∈ range (3 * ng), ∑ q ∈ range (3 * ng), ∑ i ∈ range (3 * ng), ∑ j ∈ range (3 * ng), (uW p i q j + (uH p i - -34.56856 / 3 * uS p i) * uS q j) * ∑ t ∈ range 3, ∑ r ∈ range (3 * ng), uRB t p q r * uQB i j t r
  simp only [Fm,wfr,(wfe F _ _).2,ev,← sum_add_distrib]; sg; sg; sg; sg
  --> x✝⁷ : ℕ;  x✝⁶ : x✝⁷ ∈ range (3 * ng);  x✝⁵ : ℕ;  x✝⁴ : x✝⁵ ∈ range (3 * ng);  x✝³ : ℕ
  --> x✝² : x✝³ ∈ range (3 * ng);  x✝¹ : ℕ;  x✝ : x✝¹ ∈ range (3 * ng)  ⊢ (long)
  rw [← mul_add,← mul_add]; congr 1
  --> ⊢ ∑ r ∈ range (3 * ng), uTB x✝⁷ x✝⁵ r * ∑ s ∈ range (3 * ng), uTB x✝³ x✝¹ s * uS r s + ∑ x ∈ range (3 * ng), uTB x✝⁵ x x✝⁷ * ∑ x_1 ∈ range (3 * ng), uTB x✝¹ x_1 x✝³ * uS x x_1 + ∑ x ∈ range (3 * ng), uTB x x✝⁷ x✝⁵ * ∑ x_1 ∈ range (3 * ng), uTB x_1 x✝³ x✝¹ * uS x x_1 = ∑ t ∈ range 3, ∑ r ∈ range (3 * ng), uRB t x✝⁷ x✝⁵ r * uQB x✝³ x✝¹ t r
  simp [sum_range_succ,uQB,uRB]; /-> ⊢ … = ∑ r ∈ range (3 * ng), uTB x✝⁷ x✝⁵ r * ∑ s ∈ range (3 * ng), uTB x✝³ x✝¹ s * uS r s + ∑ x ∈ range (3 * ng), uTB x x✝⁷ x✝⁵ * ∑ x_1 ∈ range (3 * ng), uTB x_1 x✝³ x✝¹ * uS x x_1 + ∑ x ∈ range (3 * ng), uTB x✝⁵ x x✝⁷ * ∑ x_1 ∈ range (3 * ng), uTB x✝¹ x_1 x✝³ * uS x x_1 -/ ring
theorem main : Facts → Claim (16.12609) ∧ ¬Claim (16.2311901) :=
  fun F => by
  --> ⊢ Claim 16.12609 ∧ ¬Claim 16.2311901
  have a := finA F
  --> a : reference.groundEnergy ∈ Set.Icc (-50.79975 + 5) (-50.73201 + 5)
  have b := finB F
  --> b : states.groundEnergy ∈ Set.Icc (-34.60592 + 5) (-34.56856 + 5)
  simp only [Claim,quantity,not_le]; /-> ⊢ 16.12609 ≤ states.groundEnergy - reference.groundEnergy ∧ states.groundEnergy - reference.groundEnergy < 16.2311901 -/ constructor <;> linarith [a.1,a.2,b.1,b.2]
```
